# One negative kaon, one antiproton and three deuterons: contact: bounds proved in Lean

## Problem

I want rigorous lower and upper bounds on the contact density, the mean of δ³(r) in bohr⁻³, where r is the separation of the antiproton and any one deuteron, in the ground state of one negative kaon, one antiproton and three deuterons. The Hamiltonian is the nonrelativistic Coulomb one for point charges, with no other interaction. All the particles move, and the Lean file below gives their masses in electron masses. Each deuteron is a boson of spin 1. Any total spin is allowed: the file shares identical particles evenly among their spin projections, which loses no energy level.

## Result

The exact value is between 0 and 677360913.

## The claim in Lean 4

```lean
import Mathlib

open MeasureTheory

abbrev Space := EuclideanSpace ℝ (Fin 3)

/-- `N` quantum particles: their masses, their potential energy, and a condition on their wave function. -/
structure Particles (N : ℕ) where
  mass : Fin N → ℝ
  potential : (Fin N → Space) → ℝ
  Allowed : ((Fin N → Space) → ℝ) → Prop

def Particles.IsState {N : ℕ} (S : Particles N) (ψ : (Fin N → Space) → ℝ) : Prop :=
  ContDiff ℝ (⊤ : ℕ∞) ψ ∧ HasCompactSupport ψ ∧ S.Allowed ψ ∧ ∫ x, ψ x ^ 2 = 1

noncomputable def kinetic {N : ℕ} (mass : Fin N → ℝ) (ψ : (Fin N → Space) → ℝ)
    (x : Fin N → Space) : ℝ :=
  ∑ i, ∑ k, fderiv ℝ ψ x (Pi.single i (EuclideanSpace.single k 1)) ^ 2 / (2 * mass i)

noncomputable def Particles.energy {N : ℕ} (S : Particles N) (ψ : (Fin N → Space) → ℝ) : ℝ :=
  ∫ x, (kinetic S.mass ψ x + S.potential x * ψ x ^ 2)

noncomputable def Particles.groundEnergy {N : ℕ} (S : Particles N) : ℝ :=
  sInf (S.energy '' {ψ | S.IsState ψ})

/-- The Pauli principle for electrons, of which the first `up` have spin up and the rest spin down. -/
def Pauli {N : ℕ} (up : ℕ) (ψ : (Fin N → Space) → ℝ) : Prop :=
  ∀ i j : Fin N, i ≠ j → (i.val < up ↔ j.val < up) → ∀ x, ψ (x ∘ Equiv.swap i j) = -ψ x

/-- The Coulomb energy of electrons at `x`, among nuclei given as (charge, position). -/
noncomputable def coulomb {N : ℕ} (nuclei : List (ℝ × Space)) (x : Fin N → Space) : ℝ :=
  ∑ i, ((∑ j ∈ Finset.Iio i, 1 / ‖x i - x j‖) - (nuclei.map fun n => n.1 / ‖x i - n.2‖).sum)

/-- The Coulomb repulsion of the nuclei, with each pair counted once. -/
noncomputable def nuclearRepulsion : List (ℝ × Space) → ℝ
  | [] => 0
  | n :: rest => (rest.map fun m => n.1 * m.1 / ‖n.2 - m.2‖).sum + nuclearRepulsion rest

/-- `N` electrons, `up` of them with spin up, among fixed nuclei. -/
noncomputable def molecule (N up : ℕ) (nuclei : List (ℝ × Space)) : Particles N where
  mass _ := 1
  potential x := coulomb nuclei x + nuclearRepulsion nuclei
  Allowed := Pauli up

/-- The same particles, with a further condition on their wave function. -/
def Particles.restrict {N : ℕ} (S : Particles N) (P : ((Fin N → Space) → ℝ) → Prop) : Particles N :=
  { S with Allowed := fun ψ => S.Allowed ψ ∧ P ψ }

/-- The same particles, with `V` added to their potential energy. -/
def Particles.perturb {N : ℕ} (S : Particles N) (V : (Fin N → Space) → ℝ) : Particles N :=
  { S with potential := fun x => S.potential x + V x }

/-- The energy levels, by the min-max principle. They are counted from 0, with multiplicity. -/
noncomputable def Particles.level {N : ℕ} (S : Particles N) (k : ℕ) : ℝ :=
  sInf {E | ∃ ψ : Fin (k + 1) → (Fin N → Space) → ℝ, ∀ c : Fin (k + 1) → ℝ, ∑ a, c a ^ 2 = 1 →
    S.IsState (∑ a, c a • ψ a) ∧ S.energy (∑ a, c a • ψ a) ≤ E}

noncomputable def mean {N : ℕ} (f ψ : (Fin N → Space) → ℝ) : ℝ :=
  ∫ x, f x * ψ x ^ 2

/-- The value of `A` in the ground state, or its least value if there are several: the lower limit of
`A ψ` as the energy of `ψ` tends to the lowest. -/
noncomputable def Particles.groundValue {N : ℕ} (S : Particles N) (A : ((Fin N → Space) → ℝ) → ℝ) : ℝ :=
  sSup {a | ∃ ε > 0, ∀ ψ, S.IsState ψ → S.energy ψ ≤ S.groundEnergy + ε → a ≤ A ψ}

/-- Moving point charges, among any fixed nuclei. Particles with the same label are identical and have
the same spin projection. They are bosons if that label is in `bosons`, and otherwise fermions. -/
noncomputable def moving (N : ℕ) (mass charge : Fin N → ℝ) (label : Fin N → ℕ) (bosons : List ℕ)
    (fixed : List (ℝ × Space)) : Particles N where
  mass := mass
  potential x := (∑ i, ((∑ j ∈ Finset.Iio i, charge i * charge j / ‖x i - x j‖) +
    (fixed.map fun n => charge i * n.1 / ‖x i - n.2‖).sum)) + nuclearRepulsion fixed
  Allowed ψ := ∀ i j, i ≠ j → label i = label j →
    ∀ x, ψ (x ∘ Equiv.swap i j) = if label i ∈ bosons then ψ x else -ψ x

/-- The mean of δ³(xᵢ - xⱼ) in the ground state, as the limit of ever narrower normalised Gaussians. -/
noncomputable def Particles.pairContact {N : ℕ} (S : Particles N) (i j : Fin N) : ℝ :=
  Filter.limsup (fun a : ℝ => S.groundValue (mean fun x =>
    Real.sqrt (a / Real.pi) ^ 3 * Real.exp (-a * ‖x i - x j‖ ^ 2))) Filter.atTop

noncomputable def particles : Particles 5 :=
  moving 5
    (mass := ![966.1, 1836.15267, 3670.48297, 3670.48297, 3670.48297])
    (charge := ![-1, -1, 1, 1, 1])
    (label := ![0, 1, 2, 3, 4])
    (bosons := []) (fixed := [])

noncomputable def quantity : ℝ :=
  particles.pairContact 1 4

def Claim (bound : ℝ) : Prop :=
  bound ≤ quantity
```

## Numerical facts

These assertions were checked in ball arithmetic. The proof assumes them, as the proposition `Facts` about exact real numbers, with their definitions in the namespace `Numerics`. A body of `...` stands for an array in the certificate.

```python
# Means over two normal vectors r and r'. uu, uv and vv are twice their covariances along each axis,
# and pp, pq and qq are the inner products of their centres.
def qm_avg_inv(uu: Real, pp: Real) -> Real:
    return 2 / sqrt(pi * uu) * boys(0, pp / uu)

def qm_avg_inv_sq(uu: Real, pp: Real) -> Real:
    return 2 / uu * exp(-(pp / uu)) * boys(0, -(pp / uu))

def qm_avg_sq_div(uu: Real, uv: Real, vv: Real, pp: Real, pq: Real, qq: Real) -> Real:
    return 2 / sqrt(pi * uu) * ((qq + 3 / 2 * vv) * boys(0, pp / uu)
        - uv / uu * (2 * pq + 3 / 2 * uv) * boys(1, pp / uu) + (uv / uu) ** 2 * pp * boys(2, pp / uu))

# The check can't decide this one if r = r', or if uv is 0 after rounding errors.
def qm_avg_inv_inv(uu: Real, uv: Real, vv: Real) -> Real:
    return 4 / (pi * sqrt(uu * vv)) if uv == 0 else 4 / (pi * uv) * arcsin(uv / sqrt(uu * vv))

# Entry (i, j) after step k of Gauss-Jordan elimination, from the entries (i, j), (i, k), (k, j) and (k, k).
def qm_eliminate(k: Nat, i: Nat, j: Nat, ij: Real, ik: Real, kj: Real, kk: Real) -> Real:
    return (1 if j == k else -kj) / kk if i == k else ik / kk if j == k else ij - ik * kj / kk

def NS() -> Nat: ...
def nn(s: Nat) -> Nat: ...
def XX(s: Nat, c: Nat) -> Real: ...
def vraw(s: Nat, i: Nat, j: Nat, c: Nat) -> Real: ...
def gg(s: Nat, i: Nat, j: Nat, l: Nat, c: Nat) -> Real: ...
def hh(s: Nat, i: Nat, j: Nat, l: Nat, c: Nat) -> Real: ...
def TT(s: Nat, i: Nat, j: Nat, k: Nat, c: Nat) -> Real: ...
def CC(s: Nat, i: Nat, j: Nat, k: Nat) -> Real: ...
def WW(s: Nat, c: Nat) -> Real: ...
def bb(s: Nat, i: Nat) -> Real: ...
def et(s: Nat) -> Real: ...
def UU() -> Real: ...
def lam() -> Real: ...
def nR() -> Nat: ...
def ph(c: Nat) -> Real: ...
def MM(c: Nat) -> Real: ...
def sel(c: Nat) -> Nat: ...
def WF(c: Nat) -> Real: ...
def vv(s: Nat, i: Nat, j: Nat, c: Nat) -> Real:
    return 0 if i == j or (0 < s and (i == 4 or (i == 1 and j == 4))) else vraw(s,i,j,c)
def sl(s: Nat, i: Nat, j: Nat, c: Nat) -> Real:
    return (vv(s,i,j,c+1)-vv(s,i,j,c))/(XX(s,c+1)-XX(s,c)) if c < nn(s) else 0
def pA(s: Nat, i: Nat, j: Nat, c: Nat) -> Real:
    return 2*bb(s,i)*(vv(s,i,j,c)-sl(s,i,j,c)*XX(s,c))
def KK(s: Nat, i: Nat, j: Nat, k: Nat, a: Nat, b: Nat) -> Real:
    return sum(gg(s,i,j,l,a)*gg(s,i,k,l,b) for l in range(4))
def ZZ(s: Nat, i: Nat, j: Nat, k: Nat, a: Nat, b: Nat) -> Real:
    return sum(hh(s,i,j,l,a)*hh(s,i,k,l,b) for l in range(3))
def pB(s: Nat, i: Nat, j: Nat, c: Nat) -> Real:
    return 3*bb(s,i)*sl(s,i,j,c)-(1+et(s))*(KK(s,i,j,j,c,c)+ZZ(s,i,j,j,c,c))-4*(1+1/et(s))*max((vv(s,i,j,c)-gg(s,i,j,0,c))**2,(vv(s,i,j,c+1)-gg(s,i,j,0,c))**2)
def chg(s: Nat, i: Nat, j: Nat) -> Real:
    return 0 if 0 < s and i == 1 and j == 4 else -1 if i < 2 and 2 <= j else 1
def wt(s: Nat, i: Nat, j: Nat) -> Real:
    return 1 if i == 1 and (s == 0 or j == 4) else 0
def qA(s: Nat, i: Nat, j: Nat, c: Nat) -> Real:
    return chg(s,i,j)+pA(s,i,j,c)+pA(s,j,i,c)
def qB(s: Nat, i: Nat, j: Nat, c: Nat) -> Real:
    return pB(s,i,j,c)+pB(s,j,i,c)-wt(s,i,j)*WW(s,c)-2*(1+et(s))*sum(0 if k == i or k == j else TT(s,i,j,k,c) for k in range(5))
def mode(s: Nat, K: Real, a: Nat, b: Nat) -> Nat:
    return 1 if 0 < K and a < nn(s) and b < nn(s) else 2 if K <= 0 and 0 < a and 0 < b else 0
def coB(s: Nat, K: Real, a: Nat, b: Nat) -> Real:
    return K/(2*XX(s,a+1)*XX(s,b+1)) if mode(s,K,a,b) == 1 else K/(2*XX(s,a)*XX(s,b)) if mode(s,K,a,b) == 2 else 0
def dlo(s: Nat, a: Nat, b: Nat) -> Real:
    return XX(s,a)-XX(s,b+1) if b < a else XX(s,b)-XX(s,a+1) if a < b else 0
def coA(s: Nat, K: Real, a: Nat, b: Nat) -> Real:
    return K+coB(s,K,a,b)*(max(XX(s,a+1)-XX(s,b),XX(s,b+1)-XX(s,a)) if mode(s,K,a,b) == 1 else dlo(s,a,b))**2
def bad(s: Nat, i: Nat, j: Nat, k: Nat) -> Nat:
    n = nn(s)
    @table(n+2)
    def x(c: Nat) -> Real:
        return XX(s,c)
    @table(n+2)
    def y(c: Nat) -> Real:
        return XX(s,c)**2
    @table(n+1,n+1)
    def xs(a: Nat, b: Nat) -> Real:
        return XX(s,a+1)+XX(s,b+1)
    @table(n+1,n+1)
    def m0(a: Nat, b: Nat) -> Nat:
        return mode(s,KK(s,i,j,k,a,b),a,b)
    @table(n+1,n+1)
    def F0(a: Nat, b: Nat) -> Real:
        return abs(KK(s,i,j,k,a,b))+ZZ(s,i,j,k,a,b)-(TT(s,i,j,k,a)+TT(s,i,k,j,b))
    @table(n+1,n+1)
    def A0(a: Nat, b: Nat) -> Real:
        return coA(s,KK(s,i,j,k,a,b),a,b)+ZZ(s,i,j,k,a,b)-(TT(s,i,j,k,a)+TT(s,i,k,j,b))
    @table(n+1,n+1)
    def B0(a: Nat, b: Nat) -> Real:
        return coB(s,KK(s,i,j,k,a,b),a,b)
    def u0(a: Nat, b: Nat, c: Nat) -> Real:
        return min(F0(a,b),A0(a,b)-B0(a,b)*y(c)) if m0(a,b) == 1 else min(F0(a,b),A0(a,b)-B0(a,b)*y(c+1)) if m0(a,b) == 2 and c < n else F0(a,b)
    @table(n+1,n+1)
    def m1(a: Nat, b: Nat) -> Nat:
        return mode(s,KK(s,j,i,k,a,b),a,b)
    @table(n+1,n+1)
    def F1(a: Nat, b: Nat) -> Real:
        return abs(KK(s,j,i,k,a,b))+ZZ(s,j,i,k,a,b)-(TT(s,j,k,i,b))
    @table(n+1,n+1)
    def A1(a: Nat, b: Nat) -> Real:
        return coA(s,KK(s,j,i,k,a,b),a,b)+ZZ(s,j,i,k,a,b)-(TT(s,j,k,i,b))
    @table(n+1,n+1)
    def B1(a: Nat, b: Nat) -> Real:
        return coB(s,KK(s,j,i,k,a,b),a,b)
    def u1(a: Nat, b: Nat, c: Nat) -> Real:
        return min(F1(a,b),A1(a,b)-B1(a,b)*y(c)) if m1(a,b) == 1 else min(F1(a,b),A1(a,b)-B1(a,b)*y(c+1)) if m1(a,b) == 2 and c < n else F1(a,b)
    @table(n+1,n+1)
    def m2(a: Nat, b: Nat) -> Nat:
        return mode(s,KK(s,k,i,j,a,b),a,b)
    @table(n+1,n+1)
    def F2(a: Nat, b: Nat) -> Real:
        return abs(KK(s,k,i,j,a,b))+ZZ(s,k,i,j,a,b)-(-CC(s,i,j,k))
    @table(n+1,n+1)
    def A2(a: Nat, b: Nat) -> Real:
        return coA(s,KK(s,k,i,j,a,b),a,b)+ZZ(s,k,i,j,a,b)-(-CC(s,i,j,k))
    @table(n+1,n+1)
    def B2(a: Nat, b: Nat) -> Real:
        return coB(s,KK(s,k,i,j,a,b),a,b)
    def u2(a: Nat, b: Nat, c: Nat) -> Real:
        return min(F2(a,b),A2(a,b)-B2(a,b)*y(c)) if m2(a,b) == 1 else min(F2(a,b),A2(a,b)-B2(a,b)*y(c+1)) if m2(a,b) == 2 and c < n else F2(a,b)
    return sum(0 if (a < c and b < c and xs(a,b) < x(c)) or (a < b and c < b and xs(a,c) < x(b)) or (b < a and c < a and xs(b,c) < x(a)) or u0(a,b,c)+u1(a,c,b)+u2(b,c,a) <= 0 else 1 for a in range(n+1) for b in range(n+1) for c in range(n+1))
def EE(s: Nat) -> Real:
    return 2*(1+et(s))*sum(CC(s,i,j,k) for k in range(5) for j in range(k) for i in range(j))
def mas(i: Nat) -> Real:
    return 966.1 if i == 0 else 1836.15267 if i == 1 else 3670.48297
kap = 1/(2*1836.15267)+1/(2*3670.48297)
def phs(c: Nat) -> Real:
    return (ph(c+1)-ph(c))/(XX(0,c+1)-XX(0,c))
def rA(c: Nat) -> Real:
    return 2*kap*(ph(c)-phs(c)*XX(0,c))-1
def rB(c: Nat) -> Real:
    return kap*(3*phs(c)-max(ph(c)**2,ph(c+1)**2))+WF(c)-UU()
assert 0 < NS() and 0 < nR() and nR() <= nn(0) and all(0 <= MM(c) and 0 <= WW(0,c) and (c < nR() or MM(c) == 0) for c in range(nn(0)+2)) and 0 <= lam() and 1 <= 2*pi*kap*min(MM(0),MM(1))
assert all(XX(s,0) == 0 and all(XX(s,c) < XX(s,c+1) for c in range(nn(s))) for s in range(NS()))
assert all(0 < et(s) and all(bb(s,i)**2 <= (1.9999/(2*mas(i)) if s == 0 else 0 if i == 4 else 1/(2*(mas(1)+mas(4))) if i == 1 else 1/(2*mas(i))) for i in range(5)) for s in range(NS()))
assert all(0 <= qA(s,i,j,c)+qB(s,i,j,c)*XX(s,c) and 0 <= (qA(s,i,j,c)+qB(s,i,j,c)*XX(s,c+1) if c < nn(s) else qB(s,i,j,c)) for s in range(NS()) for j in range(5) for i in range(j) for c in range(nn(s)+1))
assert all(0 < sel(c) and sel(c) < NS() and all(XX(0,c+1) <= XX(sel(c),d) or (d < nn(sel(c)) and XX(sel(c),d+1) <= XX(0,c)) or WF(c) <= WW(sel(c),d)+EE(sel(c)) for d in range(nn(sel(c))+1)) for c in range(nR()))
assert all(0 <= MM(c) and 0 <= ph(c) and 0 <= WW(0,c) and 0 <= rA(c)+rB(c)*XX(0,c) and 0 <= rA(c)+rB(c)*XX(0,c+1) and 0 <= kap*((MM(c+1)-MM(c))/(XX(0,c+1)-XX(0,c))/2-max(MM(c),MM(c+1))*max(ph(c),ph(c+1)))+lam()*WW(0,c)*XX(0,c)**2 for c in range(nR()))
assert all(bad(s,i,j,k) == 0 for k in range(5) for j in range(k) for i in range(j) for s in range(1))
assert all(bad(s+1,i,j,k) == 0 for k in range(5) for j in range(k) for i in range(j) for s in range(NS()-1))

def TN() -> Nat: ...
def TA(p: Nat, i: Nat, j: Nat) -> Real: ...
def TC(p: Nat) -> Real: ...
def elem(p: Nat, q: Nat) -> Real:
    @table(5,5)
    def A0(i: Nat, j: Nat) -> Real:
        return TA(p,i,j)+TA(q,i,j)
    @table(5,5)
    def A1(i: Nat, j: Nat) -> Real:
        return qm_eliminate(0,i,j,A0(i,j),A0(i,0),A0(0,j),A0(0,0))
    @table(5,5)
    def A2(i: Nat, j: Nat) -> Real:
        return qm_eliminate(1,i,j,A1(i,j),A1(i,1),A1(1,j),A1(1,1))
    @table(5,5)
    def A3(i: Nat, j: Nat) -> Real:
        return qm_eliminate(2,i,j,A2(i,j),A2(i,2),A2(2,j),A2(2,2))
    @table(5,5)
    def A4(i: Nat, j: Nat) -> Real:
        return qm_eliminate(3,i,j,A3(i,j),A3(i,3),A3(3,j),A3(3,3))
    @table(5,5)
    def A5(i: Nat, j: Nat) -> Real:
        return qm_eliminate(4,i,j,A4(i,j),A4(i,4),A4(4,j),A4(4,4))
    return sqrt(pi**5/(A0(0,0)*A1(1,1)*A2(2,2)*A3(3,3)*A4(4,4)))**3*(sum(3*sum(TA(p,i,j)*sum(A5(j,l)*TA(q,i,l) for l in range(5)) for j in range(5))/mas(i) for i in range(5))+sum(chg(0,j,i)*qm_avg_inv(A5(i,i)-A5(i,j)-A5(j,i)+A5(j,j),0) for i in range(5) for j in range(i))-UU())
assert all(all(TA(p,i,j) == TA(p,j,i) for i in range(5) for j in range(5)) and psd(5,lambda i,j: TA(p,i,j)-(0.001 if i == j else 0)) for p in range(TN()))
assert sum(TC(p)*elem(p,q)*TC(q) for p in range(TN()) for q in range(TN())) < 0

assert lam()*((0.0001-EE(0))/3)+3 < 677360913
```

The certificate's arrays, by value or by size: TA: 1200 × 5 × 5; TC: 1200; UU = -1114.2924558099314; XX: 24 × 841; vraw: 24 × 5 × 5 × 841; gg: 24 × 5 × 5 × 4 × 841; hh: 24 × 5 × 5 × 3 × 841; TT: 24 × 5 × 5 × 5 × 841; WW: 24 × 841; NS = 24; nn: 24; CC: 24 × 5 × 5 × 5; bb: 24 × 5; et: 24; lam = 990782.3426197077; nR = 419; ph: 420; MM: 841; sel: 419; WF: 419; TN = 1200.

## Proof

Comments that start with `-->` or `/->` are Lean's own output: what is new in the first goal and its hypotheses before the next tactic, apart from very long entries. In them, … is a subterm that hasn't changed since that goal or hypothesis was last shown.

```lean
-- Left out here: 940 repetitive declarations (Config, unit, unitOf, …, Bd).
section
open QM Finset Filter Topology
noncomputable section
lemma Bd.slow {f} (h : Bd f) : Slow f := let ⟨m,C,h⟩ := h; .of_bounded m C h
structure Rad (f f' : ℝ → ℝ) : Prop where
  s : Slow f
  s' : Slow f'
  c : ContinuousOn f (Set.Ioi 0)
  d : ∃ C : Set ℝ, C.Countable ∧ ∀ r > 0, r ∉ C → HasDerivAt f (f' r) r
lemma Rad.mul {f f' g g'} (a : Rad f f') (b : Rad g g') : Rad (fun r => f r*g r) (fun r => f' r*g r+f r*g' r) := by
  obtain ⟨a1,a2,a3,C,c,h⟩ := a
  --> a1 : Slow f;  a2 : Slow f';  a3 : ContinuousOn f (Set.Ioi 0);  C : Set ℝ;  c : C.Countable
  --> h : ∀ r > 0, r ∉ C → HasDerivAt f (f' r) r
  obtain ⟨b1,b2,b3,D,d,k⟩ := b
  --> b1 : Slow g;  b2 : Slow g';  b3 : ContinuousOn g (Set.Ioi 0);  D : Set ℝ;  d : D.Countable
  --> k : ∀ r > 0, r ∉ D → HasDerivAt g (g' r) r
  exact ⟨a1.mul b1,(a2.mul b1).add (a1.mul b2),a3.mul b3,C∪D,c.union d,fun r p q => (h r p fun z => q (.inl z)).mul (k r p fun z => q (.inr z))⟩
def Nul (G : Config 5 → ℝ) : Prop := Integrable G ∧ ∫ x, G x = 0
lemma Nul.sum {G : Fin 5 → Config 5 → ℝ} (h : ∀ i, Nul (G i)) : Nul fun x => ∑ i, G i x :=
  ⟨integrable_finsetSum _ fun i _ => (h i).1, by rw [integral_finsetSum _ fun i _ => (h i).1]; /-> ⊢ ∑ i, ∫ (a : Config 5), G i a = 0 -/ exact sum_eq_zero fun i _ => (h i).2⟩
lemma Nul.add {F G} (a : Nul F) (b : Nul G) : Nul fun x => F x+G x := ⟨a.1.add b.1, by rw [integral_add a.1 b.1,a.2,b.2,add_zero]⟩
lemma Nul.le {F G} (a : Nul F) (b : Integrable G) (h : ∀ x : Config 5, (∀ i j, i ≠ j → 0 < ‖x i-x j‖) → F x  ≤  G x) : 0  ≤  ∫ x, G x := by
  rw [← a.2]; apply integral_mono_ae a.1 b
  --> ⊢ F ≤ᵐ[volume] G
  filter_upwards [ae_distinct] with x hx using h x fun i j n => norm_sub_pos_iff.2 (hx i j n)
def dir (y : Space) (k : Fin 3) : ℝ := y k/‖y‖
lemma dir_sq {y : Space} (h : 0 < ‖y‖) : ∑ k, dir y k^2 = 1 := by
  simp only [dir,div_pow, ← Finset.sum_div, ← EuclideanSpace.real_norm_sq_eq]
  --> ⊢ ‖y‖ ^ 2 / ‖y‖ ^ 2 = 1
  exact div_self (by positivity)
def dv (f f' : ℝ → ℝ) (y : Space) (u : ℝ) (D : Fin 3 → ℝ) : ℝ :=
  (f' ‖y‖+2*f ‖y‖/‖y‖)*u^2+∑ k, 2*f ‖y‖*dir y k*(u*D k)
@[fun_prop] lemma dir_slow (k) : Slow fun y => dir y k := .of_bounded (by unfold dir; fun_prop) 1 fun y => by
  --> ⊢ |dir y k| ≤ 1
  rw [dir,abs_div,abs_norm]; /-> ⊢ |y.ofLp k| / ‖y‖ ≤ 1 -/ exact div_le_one_of_le₀ (PiLp.norm_apply_le y k) (norm_nonneg _)
lemma ibp1 {f f'} (h : Rad f f') {u : Space → ℝ} (hu : Test u) : ∫ y, dv f f' y (u y) (fun k => pd (unit k) u y) = 0 := by
  obtain ⟨a1,a2,a3,C,c,h⟩ := h
  --> a1 : Slow f;  a2 : Slow f';  a3 : ContinuousOn f (Set.Ioi 0);  C : Set ℝ;  c : C.Countable
  --> h : ∀ r > 0, r ∉ C → HasDerivAt f (f' r) r
  have w := WeakDeriv.radial 0 c a3 h (by fun_prop) (by fun_prop)
  --> w : ∀ (k : Fin 3), WeakDeriv (unit k) (fun x => f ‖x - 0‖ / ‖x - 0‖ * (x - 0).ofLp k) fun x => f ‖x - 0‖ / ‖x - 0‖ + (f' ‖x - 0‖ - f ‖x - 0‖ / ‖x - 0‖) * ((x - 0).ofLp k / ‖x - 0‖) ^ 2
  simp only [sub_zero] at w
  --> w : ∀ (k : Fin 3), WeakDeriv (unit k) (fun x => f ‖x‖ / ‖x‖ * x.ofLp k) fun x => f ‖x‖ / ‖x‖ + (f' ‖x‖ - f ‖x‖ / ‖x‖) * (x.ofLp k / ‖x‖) ^ 2
  have t : Test fun y => u y*u y := by fun_prop
  have i1 := fun k => ((w k).weight.mul_rapid (g := pd (unit k) fun y => u y*u y) (by fun_prop)).integrable
  --> i1 : ∀ (k : Fin 3), Integrable (fun x => f ‖x‖ / ‖x‖ * x.ofLp k * pd (unit k) (fun y => u y * u y) x) volume
  have i2 := fun k => ((w k).weight'.mul_rapid t.rapid).integrable
  --> i2 : ∀ (k : Fin 3), Integrable (fun x => (f ‖x‖ / ‖x‖ + (f' ‖x‖ - f ‖x‖ / ‖x‖) * (x.ofLp k / ‖x‖) ^ 2) * (u x * u x)) volume
  have z := integral_finsetSum univ fun k _ => (i1 k).add (i2 k)
  --> z : ∫ (a : Space), ∑ i, ((fun x => f ‖x‖ / ‖x‖ * x.ofLp i * pd (unit i) (fun y => u y * u y) x) + fun x => (f ‖x‖ / ‖x‖ + (f' ‖x‖ - f ‖x‖ / ‖x‖) * (x.ofLp i / ‖x‖) ^ 2) * (u x * u x)) a = ∑ i, ∫ (a : Space), ((fun x => f ‖x‖ / ‖x‖ * x.ofLp i * pd (unit i) (fun y => u y * u y) x) + fun x => (f ‖x‖ / ‖x‖ + (f' ‖x‖ - f ‖x‖ / ‖x‖) * (x.ofLp i / ‖x‖) ^ 2) * (u x * u x)) a
  rw [sum_eq_zero (fun k _ => by rw [integral_add' (i1 k) (i2 k),(w k).by_parts _ t,neg_add_cancel])] at z
  --> z : ∫ (a : Space), ∑ i, ((fun x => f ‖x‖ / ‖x‖ * x.ofLp i * pd (unit i) (fun y => u y * u y) x) + fun x => (f ‖x‖ / ‖x‖ + (f' ‖x‖ - f ‖x‖ / ‖x‖) * (x.ofLp i / ‖x‖) ^ 2) * (u x * u x)) a = 0
  rw [← z]; apply integral_congr_ae
  --> ⊢ (fun a => dv f f' a (u a) fun k => pd (unit k) u a) =ᵐ[volume] fun a => ∑ i, ((fun x => f ‖x‖ / ‖x‖ * x.ofLp i * pd (unit i) (fun y => u y * u y) x) + fun x => (f ‖x‖ / ‖x‖ + (f' ‖x‖ - f ‖x‖ / ‖x‖) * (x.ofLp i / ‖x‖) ^ 2) * (u x * u x)) a
  filter_upwards [volume.ae_ne (0:Space)] with y hy
  --> y : Space;  hy : y ≠ 0  ⊢ (dv f f' y (u y) fun k => pd (unit k) u y) = ∑ i, … y
  have n := dir_sq (norm_pos_iff.2 hy)
  --> n : ∑ k, dir y k ^ 2 = 1
  have d := hu.smooth.differentiable (by simp) y
  --> d : DifferentiableAt ℝ u y
  simp only [dv,dir,Fin.sum_univ_three,Pi.add_apply,pd_mul d d] at n ⊢
  --> n : (y.ofLp 0 / ‖y‖) ^ 2 + (y.ofLp 1 / ‖y‖) ^ 2 + (y.ofLp 2 / ‖y‖) ^ 2 = 1  ⊢ (long)
  linear_combination (f ‖y‖/‖y‖-f' ‖y‖)*u y^2*n
def DD (e : Fin 5 → ℝ) (ψ : Config 5 → ℝ) (x : Config 5) (k : Fin 3) : ℝ := ∑ l, e l*pd (unitOf l k) ψ x
lemma ibp {f f'} (h : Rad f f') {ψ γ : Config 5 → ℝ} (hu : Test ψ) (hg : Slow γ) (e : Fin 5 → ℝ) (i j) (he : e i-e j=1)
    (inv : ∀ (x : Config 5) (y : Space), γ (fun l => x l+e l • y)=γ x) : Nul fun x => γ x*dv f f' (x i-x j) (ψ x) (DD e ψ x) := by
  have := h.s; have := h.s'
  --> this✝ : Slow f;  this : Slow f'
  have I : Integrable fun x => γ x*dv f f' (x i-x j) (ψ x) (DD e ψ x) := by unfold dv DD; /-> ⊢ Integrable (fun x => γ x * ((f' ‖x i - x j‖ + 2 * f ‖x i - x j‖ / ‖x i - x j‖) * ψ x ^ 2 + ∑ k, 2 * f ‖x i - x j‖ * dir (x i - x j) k * (ψ x * ∑ l, e l * pd (unitOf l k) ψ x))) volume -/ fun_prop
  let s : Slice Space (Config 5) := ⟨.pi fun l => e l • .id ℝ Space,(Slice.one i).get-(Slice.one j).get,fun y => by simp [← sub_smul,he]⟩
  refine ⟨I,?_⟩
  --> ⊢ ∫ (x : Config 5), (fun x => γ x * dv f f' (x i - x j) (ψ x) (DD e ψ x)) x = 0
  rw [← (s.fubini I).2]
  --> ⊢ ∫ (x : Config 5), ∫ (y : Space), γ (s.put x y) * dv f f' (s.put x y i - s.put x y j) (ψ (s.put x y)) (DD e ψ (s.put x y)) ∂s.rest = 0
  refine integral_eq_zero_of_ae (.of_forall fun x => ?_)
  --> x : Config 5  ⊢ (fun x => …) x = 0 x
  have a (y) : γ (s.put x y)=γ x := inv x _
  have b (y) : s.put x y i-s.put x y j=y := s.get_put x y
  have c (y) : DD e ψ (s.put x y)=fun k => pd (unit k) (fun y => ψ (s.put x y)) y := by
    ext k
    --> k : Fin 3  ⊢ DD e ψ (s.put x y) k = pd (unit k) (fun y => ψ (s.put x y)) y
    have : s.embed (unit k)=∑ l, e l • unitOf l k := by
      funext m; /-> m : Fin 5  ⊢ s.embed (unit k) m = (∑ l, e l • unitOf l k) m -/ simp [s,unitOf,Finset.sum_apply,Pi.single_apply]
    rw [s.pd_put (hu.smooth.differentiable (by simp)),this]; /-> ⊢ DD e ψ (s.put x y) k = pd (∑ l, e l • unitOf l k) ψ (s.put x y) -/ simp [DD,pd]
  simp only [a,b,c,integral_const_mul,ibp1 h (s.test hu x),mul_zero,Pi.zero_apply]

def Grid (X : ℕ → ℝ) (n : ℕ) : Prop := X 0=0 ∧ ∀ c<n, X c<X (c+1)
def cell (X : ℕ → ℝ) (n : ℕ) (r : ℝ) : ℕ := Nat.findGreatest (fun c => X c ≤ r) n
structure Inn (X : ℕ → ℝ) (n c : ℕ) (r : ℝ) : Prop where
  le : c ≤ n
  z : 0 ≤ X c
  p : 0<c → 0<X c
  lo : X c ≤ r
  hi : c<n → r<X (c+1)
section
variable {X : ℕ → ℝ} {n : ℕ}
lemma cell_le (r) : cell X n r ≤ n := Nat.findGreatest_le _
lemma Grid.mono (h : Grid X n) {a b} (l : a ≤ b) (k : b ≤ n) : X a ≤ X b := by
  induction b,l using Nat.le_induction with
  | base => rfl
  | succ b _ ih => exact (ih (by omega)).trans (h.2 b k).le
lemma Grid.inn (h : Grid X n) {r} (p : 0 ≤ r) : Inn X n (cell X n r) r :=
  ⟨cell_le r,h.1 ▸ h.mono (Nat.zero_le _) (cell_le r),fun q => h.1 ▸ (h.2 0 (q.trans_le (cell_le r))).trans_le (h.mono q (cell_le r)),
   Nat.findGreatest_spec (P := fun c => X c ≤ r) (Nat.zero_le _) (h.1.le.trans p),
   fun q => not_le.1 (Nat.findGreatest_is_greatest (P := fun c => X c ≤ r) (Nat.lt_succ_self _) q)⟩
def stp (X : ℕ → ℝ) (n : ℕ) (v : ℕ → ℝ) (r : ℝ) := v (cell X n r)
lemma stp_slow (X n v) : Slow (stp X n v) := by
  have : Monotone (cell X n) := fun a b l => Nat.findGreatest_mono_left (fun c h => le_trans h l) n
  exact .of_bounded (measurable_from_nat.comp this.measurable) (∑ c ∈ range (n+1), |v c|) fun r =>
    single_le_sum (f := fun c => |v c|) (fun _ _ => abs_nonneg _) (mem_range_succ_iff.2 (cell_le r))
def slp (X : ℕ → ℝ) (n : ℕ) (v : ℕ → ℝ) (c : ℕ) : ℝ := if c<n then (v (c+1)-v c)/(X (c+1)-X c) else 0
def pl (X : ℕ → ℝ) (n : ℕ) (v : ℕ → ℝ) (r : ℝ) : ℝ := v 0+∑ c ∈ range n, slp X n v c*(min r (X (c+1))-min r (X c))
lemma Grid.eq (h : Grid X n) (v) {c r} (i : Inn X n c r) : pl X n v r=v c+slp X n v c*(r-X c) := by
  have : ∀ m ≤ n, v 0+∑ c ∈ range m, slp X n v c*(min r (X (c+1))-min r (X c)) = if m ≤ c then v m else v c+slp X n v c*(r-X c) := by
    intro m; induction m with
    --> ⊢ 0 ≤ n → v 0 + ∑ c ∈ range 0, … = if 0 ≤ c then v 0 else v c + slp X n v c * (r - X c)
    | zero => simp
    | succ m ih =>
      --> m : ℕ
      --> ih : m ≤ n → v 0 + ∑ c ∈ range m, slp X n v c * (min r (X (c + 1)) - min r (X c)) = if m ≤ c then v m else v c + slp X n v c * (r - X c)
      --> ⊢ m + 1 ≤ n → v 0 + ∑ c ∈ range (m + 1), … = if m + 1 ≤ c then v (m + 1) else v c + slp X n v c * (r - X c)
      intro l
      --> l : m + 1 ≤ n
      have q := h.2 m l
      --> q : X m < X (m + 1)
      rw [sum_range_succ,← add_assoc,ih (by omega)]
      --> ⊢ (if m ≤ c then v m else v c + slp X n v c * (r - X c)) + slp X n v m * (min r (X (m + 1)) - min r (X m)) = …
      rcases lt_trichotomy m c with k|rfl|k
      --> k : m < c
      · have a := (h.mono (a := m+1) k i.le).trans i.lo
        --> a : X (m + 1) ≤ r
        rw [if_pos k.le,if_pos (show m+1 ≤ c from k),min_eq_right a,min_eq_right (q.le.trans a),slp,if_pos (show m<n from l),div_mul_cancel₀ _ (sub_pos.2 q).ne']; /-> ⊢ v m + (v (m + 1) - v m) = v (m + 1) -/ ring
      --> i : Inn X n m r;  ih : m ≤ n → … = if m ≤ m then v m else v m + slp X n v m * (r - X m)
      --> ⊢ (if m ≤ m then v m else v m + slp X n v m * (r - X m)) + … = if m + 1 ≤ m then v (m + 1) else v m + slp X n v m * (r - X m)
      · simp [i.lo,(i.hi l).le]
      --> k : c < m
      · have a := (i.hi (by omega)).le.trans (h.mono (b := m) k (by omega))
        --> a : r ≤ X m
        rw [if_neg (by omega),if_neg (by omega),min_eq_left a,min_eq_left (a.trans q.le)]; /-> ⊢ v c + slp X n v c * (r - X c) + slp X n v m * (r - r) = v c + slp X n v c * (r - X c) -/ ring
  rw [pl,this n le_rfl]; split_ifs with k
  --> k : n ≤ c  ⊢ v n = v c + slp X n v c * (r - X c)
  · obtain rfl := le_antisymm k i.le; /-> i : Inn X n n r;  this : ∀ m ≤ n, … = if m ≤ n then v m else v n + slp X n v n * (r - X n);  k : n ≤ n  ⊢ v n = v n + slp X n v n * (r - X n) -/ simp [slp]
  --> k : ¬n ≤ c  ⊢ v c + slp X n v c * (r - X c) = v c + slp X n v c * (r - X c)
  · rfl
lemma pl_cont (X n v) : Continuous (pl X n v) := by unfold pl; /-> ⊢ Continuous fun r => v 0 + ∑ c ∈ range n, slp X n v c * (min r (X (c + 1)) - min r (X c)) -/ fun_prop
lemma Grid.rad (h : Grid X n) (v) : Rad (pl X n v) (stp X n (slp X n v)) := by
  refine ⟨by unfold pl; fun_prop,stp_slow _ _ _,(pl_cont _ _ _).continuousOn,Set.range X,Set.countable_range _,fun r p q => ?_⟩
  --> r : ℝ;  p : r > 0;  q : r ∉ Set.range X  ⊢ HasDerivAt (pl X n v) (stp X n (slp X n v) r) r
  have i := h.inn p.le
  --> i : Inn X n (cell X n r) r
  unfold stp; generalize cell X n r=c at *
  --> c : ℕ;  i : Inn X n c r  ⊢ HasDerivAt (pl X n v) (slp X n v c) r
  have d := (((hasDerivAt_id' r).sub_const (X c)).const_mul (slp X n v c)).const_add (v c)
  --> d : HasDerivAt (fun x => v c + slp X n v c * (x - X c)) (slp X n v c * 1) r
  rw [mul_one] at d
  --> d : HasDerivAt (fun x => v c + slp X n v c * (x - X c)) (slp X n v c) r
  apply d.congr_of_eventuallyEq
  --> ⊢ pl X n v =ᶠ[𝓝 r] fun x => v c + slp X n v c * (x - X c)
  filter_upwards [lt_mem_nhds (i.lo.lt_of_ne fun z => q ⟨c,z⟩),eventually_imp_distrib_left.2 fun z => gt_mem_nhds (i.hi z)] with t a b
  --> t : ℝ;  a : X c < t;  b : c < n → t < X (c + 1)  ⊢ pl X n v t = v c + slp X n v c * (t - X c)
  exact h.eq v ⟨i.le,i.z,i.p,a.le,b⟩
lemma Grid.btw (h : Grid X n) (v : ℕ → ℝ) {c r} (i : Inn X n c r) : pl X n v r ∈ Set.uIcc (v c) (v (c+1)) := by
  rw [h.eq v i,slp]; split_ifs with k
  --> k : c < n  ⊢ v c + (v (c + 1) - v c) / (X (c + 1) - X c) * (r - X c) ∈ Set.uIcc (v c) (v (c + 1))
  · have e := div_mul_cancel₀ (v (c+1)-v c) (sub_pos.2 (h.2 c k)).ne'
    --> e : (v (c + 1) - v c) / (X (c + 1) - X c) * (X (c + 1) - X c) = v (c + 1) - v c
    generalize (v (c+1)-v c)/(X (c+1)-X c)=s at *
    --> s : ℝ;  e : s * (X (c + 1) - X c) = v (c + 1) - v c
    --> ⊢ v c + s * (r - X c) ∈ Set.uIcc (v c) (v (c + 1))
    have := i.lo; have := i.hi k
    --> this✝ : X c ≤ r;  this : r < X (c + 1)
    rw [Set.mem_uIcc]
    --> ⊢ v c ≤ v c + s * (r - X c) ∧ v c + s * (r - X c) ≤ v (c + 1) ∨ v (c + 1) ≤ v c + s * (r - X c) ∧ v c + s * (r - X c) ≤ v c
    rcases le_total 0 s with z|z
    --> z : 0 ≤ s
    · left; /-> ⊢ v c ≤ v c + s * (r - X c) ∧ v c + s * (r - X c) ≤ v (c + 1) -/ constructor <;> nlinarith
    --> z : s ≤ 0
    · right; /-> ⊢ v (c + 1) ≤ v c + s * (r - X c) ∧ v c + s * (r - X c) ≤ v c -/ constructor <;> nlinarith
  --> k : ¬c < n  ⊢ v c + 0 * (r - X c) ∈ Set.uIcc (v c) (v (c + 1))
  · simp
lemma sq_btw {a b x : ℝ} (h : x ∈ Set.uIcc a b) (g : ℝ) : (x-g)^2  ≤  max ((a-g)^2) ((b-g)^2) := by
  rw [le_max_iff]
  --> ⊢ (x - g) ^ 2 ≤ (a - g) ^ 2 ∨ (x - g) ^ 2 ≤ (b - g) ^ 2
  rcases Set.mem_uIcc.1 h with ⟨p,q⟩|⟨p,q⟩ <;> rcases le_total x g with z|z <;> first | (left; nlinarith) | (right; nlinarith)
lemma Inn.lin {c r} (i : Inn X n c r) (p : 0<r) {A B : ℝ} (a : 0 ≤ A+B*X c) (b : 0  ≤  if c<n then A+B*X (c+1) else B) : 0 ≤ A/r+B := by
  rw [div_add' _ _ _ p.ne']; apply div_nonneg _ p.le
  --> ⊢ 0 ≤ A + B * r
  have := i.lo
  --> this : X c ≤ r
  split_ifs at b with k
  --> k : c < n;  b : 0 ≤ A + B * X (c + 1)
  · have := i.hi k; /-> this : r < X (c + 1) -/ rcases le_total 0 B with z|z <;> nlinarith
  --> k : ¬c < n;  b : 0 ≤ B
  · nlinarith
end

def ga (a r : ℝ) : ℝ := √(a/Real.pi)^3*Real.exp (-a*r^2)
lemma ga_pos (a r) : 0 ≤ ga a r := by unfold ga; positivity
lemma ga_anti {a r t : ℝ} (h : 0<a) (l : t^2 ≤ r^2) : ga a r ≤ ga a t :=
  mul_le_mul_of_nonneg_left (Real.exp_le_exp.2 (by nlinarith)) (by positivity)
lemma ga_slow {a} (h : 0<a) : Slow (ga a) := .of_bounded (by unfold ga; fun_prop) (ga a 0) fun r => by
  --> ⊢ |ga a r| ≤ ga a 0
  rw [abs_of_nonneg (ga_pos _ _)]; /-> ⊢ ga a r ≤ ga a 0 -/ exact ga_anti h (by nlinarith)
lemma ga_lim {r : ℝ} (h : 0<r) : Tendsto (ga · r) atTop (𝓝 0) := by
  apply squeeze_zero' (.of_forall (ga_pos · r)) _ (tendsto_rpow_mul_exp_neg_mul_atTop_nhds_zero 3 (r^2) (by positivity))
  --> ⊢ ∀ᶠ (t : ℝ) in atTop, ga t r ≤ t ^ 3 * Real.exp (-r ^ 2 * t)
  filter_upwards [eventually_ge_atTop 1] with a l
  --> a : ℝ;  l : 1 ≤ a  ⊢ ga a r ≤ a ^ 3 * Real.exp (-r ^ 2 * a)
  have : √(a/Real.pi) ≤ a := Real.sqrt_le_iff.2 ⟨by linarith,(div_le_self (by linarith) (by linarith [Real.pi_gt_three])).trans (by nlinarith)⟩
  rw [ga,show -a*r^2= -r^2*a by ring,Real.rpow_ofNat]; /-> ⊢ √(a / Real.pi) ^ 3 * Real.exp (-r ^ 2 * a) ≤ a ^ 3 * Real.exp (-r ^ 2 * a) -/ gcongr
lemma ex_s {a} (h : 0<a) : ∃ s : ℝ → ℝ, s 0=0 ∧ (∀ r, HasDerivAt s (4*Real.pi*r^2*ga a r) r) ∧ ∀ r ≥ 0, s r ≤ 1 := by
  have c2 : √(a/Real.pi)^2*Real.pi=a := by rw [Real.sq_sqrt (by positivity)]; /-> ⊢ a / Real.pi * Real.pi = a -/ field_simp
  refine ⟨fun r => 2*√(a/Real.pi)*((∫ t in (0:ℝ)..r, Real.exp (-a*t^2))-r*Real.exp (-a*r^2)),by simp,fun r => ?_,fun r p => ?_⟩
  --> r : ℝ
  --> ⊢ HasDerivAt (fun r => 2 * √(a / Real.pi) * ((∫ (t : ℝ) in 0..r, Real.exp (-a * t ^ 2)) - r * Real.exp (-a * r ^ 2))) (4 * Real.pi * r ^ 2 * ga a r) r
  · have c : Continuous fun t : ℝ => Real.exp (-a*t^2) := by fun_prop
    refine (((c.integral_hasStrictDerivAt 0 r).hasDerivAt.sub ((hasDerivAt_id' r).mul ((hasDerivAt_pow 2 r).const_mul (-a)).exp)).const_mul (2*√(a/Real.pi))).congr_deriv ?_
    --> ⊢ 2 * √(a / Real.pi) * (Real.exp (-a * r ^ 2) - (1 * Real.exp (-a * r ^ 2) + r * (Real.exp (-a * r ^ 2) * (-a * (↑2 * r ^ (2 - 1)))))) = 4 * Real.pi * r ^ 2 * ga a r
    unfold ga; push_cast
    --> ⊢ 2 * √(a / Real.pi) * (Real.exp (-a * r ^ 2) - (1 * Real.exp (-a * r ^ 2) + r * (Real.exp (-a * r ^ 2) * (-a * (2 * r ^ 1))))) = 4 * Real.pi * r ^ 2 * (√(a / Real.pi) ^ 3 * Real.exp (-a * r ^ 2))
    linear_combination -4*√(a/Real.pi)*r^2*Real.exp (-a*r^2)*c2
  --> r : ℝ;  p : r ≥ 0
  --> ⊢ (fun r => 2 * √(a / Real.pi) * ((∫ (t : ℝ) in 0..r, Real.exp (-a * t ^ 2)) - r * Real.exp (-a * r ^ 2))) r ≤ 1
  · have l : (∫ t in (0:ℝ)..r, Real.exp (-a*t^2)) ≤ √(Real.pi/a)/2 := by
      rw [← integral_gaussian_Ioi,intervalIntegral.integral_of_le p]
      --> ⊢ ∫ (x : ℝ) in Set.Ioc 0 r, Real.exp (-a * x ^ 2) ∂volume ≤ ∫ (x : ℝ) in Set.Ioi 0, Real.exp (-a * x ^ 2)
      exact setIntegral_mono_set (integrable_exp_neg_mul_sq h).integrableOn (.of_forall fun _ => (Real.exp_pos _).le) (.of_forall fun _ z => z.1)
    have e : √(a/Real.pi)*√(Real.pi/a)=1 := by rw [← Real.sqrt_mul (by positivity),Real.sqrt_eq_one]; /-> ⊢ a / Real.pi * (Real.pi / a) = 1 -/ field_simp
    have := mul_le_mul_of_nonneg_left l (Real.sqrt_nonneg (a/Real.pi))
    --> this : √(a / Real.pi) * ∫ (t : ℝ) in 0..r, Real.exp (-a * t ^ 2) ≤ √(a / Real.pi) * (√(Real.pi / a) / 2)
    have : 0 ≤ √(a/Real.pi)*(r*Real.exp (-a*r^2)) := by positivity
    linarith
lemma ex_sig {a} (h : 0<a) : ∃ σ σ', Rad σ σ' ∧ Bd σ ∧ (∀ r, 0 ≤ σ r) ∧ ∀ r>0, σ r*r^2 ≤ 1 ∧ σ' r=4*Real.pi*ga a r-2*(σ r/r) := by
  obtain ⟨s,z,d,u⟩ := ex_s h
  --> s : ℝ → ℝ;  z : s 0 = 0;  d : ∀ (r : ℝ), HasDerivAt s (4 * Real.pi * r ^ 2 * ga a r) r
  --> u : ∀ r ≥ 0, s r ≤ 1
  have c : Continuous s := continuous_iff_continuousAt.2 fun r => (d r).continuousAt
  have gp := ga_pos a
  --> gp : ∀ (r : ℝ), 0 ≤ ga a r
  have p (r : ℝ) : 0  ≤  s |r| := z ▸ monotone_of_hasDerivAt_nonneg d (fun r => by have := gp r; simp only [Pi.zero_apply]; positivity) (abs_nonneg r)
  obtain ⟨C,C0,hC⟩ : ∃ C ≥ 0, ∀ r : ℝ, s |r| ≤ C*|r|^3 := by
    refine ⟨4*Real.pi*ga a 0/3,by have := gp 0; positivity,fun r => ?_⟩
    --> r : ℝ  ⊢ s |r| ≤ 4 * Real.pi * ga a 0 / 3 * |r| ^ 3
    have := monotone_of_hasDerivAt_nonneg (fun r => ((hasDerivAt_pow 3 r).const_mul (4*Real.pi*ga a 0/3)).sub (d r)) (fun r => by
      --> ⊢ 0 r ≤ (fun r => 4 * Real.pi * ga a 0 / 3 * (↑3 * r ^ (3 - 1)) - 4 * Real.pi * r ^ 2 * ga a r) r
      have := mul_le_mul_of_nonneg_left (ga_anti (r := r) (t := 0) h (by nlinarith)) (show 0 ≤ Real.pi*r^2 by positivity)
      --> this : Real.pi * r ^ 2 * ga a r ≤ Real.pi * r ^ 2 * ga a 0
      norm_num; linarith) (abs_nonneg r)
    --> this : ((fun y => 4 * Real.pi * ga a 0 / 3 * y ^ 3) - s) 0 ≤ ((fun y => 4 * Real.pi * ga a 0 / 3 * y ^ 3) - s) |r|
    simpa [z] using this
  have B : Bd fun r => s |r|/r^2 := ⟨by fun_prop,C+1,fun r => by
    --> r : ℝ  ⊢ |(fun r => s |r| / r ^ 2) r| ≤ C + 1
    rw [abs_div,abs_of_nonneg (p r),abs_pow]; apply div_le_of_le_mul₀ (by positivity) (by positivity)
    --> ⊢ s |r| ≤ (C + 1) * |r| ^ 2
    have q := mul_nonneg C0 (sq_nonneg |r|)
    --> q : 0 ≤ C * |r| ^ 2
    rcases le_total |r| 1 with l|l
    --> l : |r| ≤ 1
    · nlinarith [hC r,mul_le_mul_of_nonneg_left l q,sq_nonneg |r|]
    --> l : 1 ≤ |r|
    · nlinarith [u _ (abs_nonneg r)]⟩
  have B2 : Bd fun r => s |r|/r^2/r := ⟨by fun_prop,C,fun r => by
    --> r : ℝ  ⊢ |(fun r => s |r| / r ^ 2 / r) r| ≤ C
    dsimp only; rw [div_div,← pow_succ,abs_div,abs_of_nonneg (p r),abs_pow]; /-> ⊢ s |r| / |r| ^ (2 + 1) ≤ C -/ exact div_le_of_le_mul₀ (by positivity) C0 (hC r)⟩
  have D (r : ℝ) (q : 0<r) : HasDerivAt (fun r => s |r|/r^2) (4*Real.pi*ga a r-2*(s |r|/r^2/r)) r := by
    refine (((d |r|).comp r (hasDerivAt_abs_pos q)).div (hasDerivAt_pow 2 r) (by positivity)).congr_deriv ?_
    --> ⊢ (4 * Real.pi * |r| ^ 2 * ga a |r| * 1 * r ^ 2 - (s ∘ abs) r * (↑2 * r ^ (2 - 1))) / (r ^ 2) ^ 2 = 4 * Real.pi * ga a r - 2 * (s |r| / r ^ 2 / r)
    simp [abs_of_pos q]; /-> ⊢ (4 * Real.pi * r ^ 2 * ga a r * r ^ 2 - s r * (2 * r)) / (r ^ 2) ^ 2 = 4 * Real.pi * ga a r - 2 * (s r / r ^ 2 / r) -/ field_simp
  refine ⟨_,_,⟨B.slow,((ga_slow h).const_mul (4*Real.pi)).sub (B2.slow.const_mul 2),fun r q => (D r q).continuousAt.continuousWithinAt,∅,by simp,fun r q _ => D r q⟩,B,fun r => div_nonneg (p r) (sq_nonneg _),fun r q => ⟨?_,rfl⟩⟩
  --> r : ℝ;  q : r > 0  ⊢ s |r| / r ^ 2 * r ^ 2 ≤ 1
  rw [div_mul_cancel₀ _ (by positivity)]; /-> ⊢ s |r| ≤ 1 -/ exact u _ (abs_nonneg _)
lemma ex_g {m : ℝ → ℝ} {R C : ℝ} (R0 : 0 ≤ R) (me : Measurable m) (c : ContinuousOn m (Set.Ioi 0)) (b : ∀ r ≥ 0, 0 ≤ m r ∧ m r ≤ C) (z : ∀ r≥R, m r=0) :
    ∃ g : ℝ → ℝ, Tempered g ∧ (∀ r, 0 ≤ g r ∧ g r ≤ C*R) ∧ (∀ r≥R, g r=0) ∧ ∀ r>0, HasDerivAt g (-m r) r := by
  have C0 : 0 ≤ C := (b 0 le_rfl).1.trans (b 0 le_rfl).2
  have nb (r : ℝ) : ‖m |r|‖ ≤ C := by have := b _ (abs_nonneg r); rw [Real.norm_of_nonneg this.1]; /-> this : 0 ≤ m |r| ∧ m |r| ≤ C  ⊢ m |r| ≤ C -/ exact this.2
  have mm : Measurable fun r : ℝ => m |r| := by fun_prop
  have I (a b : ℝ) : IntervalIntegrable (fun r => m |r|) volume a b := (intervalIntegrable_const (c := C)).mono_fun' mm.aestronglyMeasurable (.of_forall nb)
  have N (a b : ℝ) := intervalIntegral.norm_integral_le_of_norm_le_const (a := a) (b := b) fun r _ => nb r
  --> N : ∀ (a b : ℝ), ‖∫ (x : ℝ) in a..b, m |x|‖ ≤ C * |b - a|
  let G (r : ℝ) := ∫ t in r..R, m |t|
  have L : LipschitzWith ⟨C,C0⟩ G := .of_dist_le_mul fun x y => by
    --> x y : ℝ  ⊢ dist (G x) (G y) ≤ ↑⟨C, C0⟩ * dist x y
    simp only [G]; rw [dist_comm x,dist_eq_norm,← intervalIntegral.integral_add_adjacent_intervals (I x y) (I y R),add_sub_cancel_right]; /-> ⊢ ‖∫ (x : ℝ) in x..y, m |x|‖ ≤ ↑⟨C, C0⟩ * dist y x -/ exact N x y
  have Z (r) (l : R ≤ r) : G r=0 := by
    refine (intervalIntegral.integral_congr (g := fun _ => (0:ℝ)) fun t q => ?_).trans (by simp)
    --> t : ℝ;  q : t ∈ Set.uIcc r R  ⊢ m |t| = (fun x => 0) t
    rw [Set.uIcc_of_ge l] at q; /-> q : t ∈ Set.Icc R r -/ exact z _ (q.1.trans (le_abs_self _))
  refine ⟨fun r => G |r|,(Tempered.of_lipschitz L).comp Tempered.id.abs,fun r => ?_,fun r l => Z _ (le_trans l (le_abs_self _)),fun r p => ?_⟩
  --> r : ℝ  ⊢ 0 ≤ (fun r => G |r|) r ∧ (fun r => G |r|) r ≤ C * R
  · rcases le_total R |r| with l|l
    --> l : R ≤ |r|
    · simp only [Z _ l]; /-> ⊢ 0 ≤ 0 ∧ 0 ≤ C * R -/ exact ⟨le_rfl,by positivity⟩
    --> l : |r| ≤ R
    · refine ⟨intervalIntegral.integral_nonneg l fun t _ => (b _ (abs_nonneg t)).1,(le_abs_self _).trans ((N |r| R).trans ?_)⟩
      --> ⊢ C * |R - |r|| ≤ C * R
      rw [abs_of_nonneg (sub_nonneg.2 l)]; /-> ⊢ C * (R - |r|) ≤ C * R -/ nlinarith [abs_nonneg r]
  --> r : ℝ;  p : r > 0  ⊢ HasDerivAt (fun r => G |r|) (-m r) r
  · have k : ContinuousAt (fun t : ℝ => m |t|) |r| := (c.continuousAt (Ioi_mem_nhds (by simpa using p.ne'))).comp continuous_abs.continuousAt
    exact ((intervalIntegral.integral_hasDerivAt_left (I |r| R) mm.stronglyMeasurable.stronglyMeasurableAtFilter k).comp r (hasDerivAt_abs_pos p)).congr_deriv (by simp [abs_of_pos p])
end
end

-- Module Nu
def Nu.Facts : Prop :=
  (((0 : ℕ) < (Numerics.«NS»)) ∧ (((0 : ℕ) < (Numerics.«nR»)) ∧ (((Numerics.«nR») ≤ (Numerics.«nn» (0 : ℕ))) ∧ ((∀ «c» : ℕ, «c» < ((Numerics.«nn» (0 : ℕ)) + (2 : ℕ)) → (((0 : ℝ) ≤ (Numerics.«MM» «c»)) ∧ (((0 : ℝ) ≤ (Numerics.«WW» (0 : ℕ) «c»)) ∧ ((«c» < (Numerics.«nR»)) ∨ … (the rest restates the numerics in Lean)
section

end

-- Module Ce
section
open QM Finset Filter Topology Numerics
noncomputable section
lemma vtx {s a b c : ℕ} {K x y z t : ℝ} (G : Grid (XX s) (nn s)) (A : Inn (XX s) (nn s) a x) (B : Inn (XX s) (nn s) b y) (C : Inn (XX s) (nn s) c z)
    (T : |t| ≤ 1) (e : z^2=x^2+y^2-2*x*y*t) : K*t ≤ |K| ∧ (mode s K a b=1 → K*t ≤ coA s K a b-coB s K a b*XX s c^2) ∧
    (mode s K a b=2 ∧ c<nn s → K*t ≤ coA s K a b-coB s K a b*XX s (c+1)^2) := by
  have t1 := sub_nonneg.2 (abs_le.1 T).2
  --> t1 : 0 ≤ 1 - t
  have al := A.lo; have bl := B.lo; have x0 := A.z.trans al; have y0 := B.z.trans bl
  --> al : XX s a ≤ x;  bl : XX s b ≤ y;  x0 : 0 ≤ x;  y0 : 0 ≤ y
  have key (p d z : ℝ) (p0 : 0<p) (h : 0 ≤ K*(p*(1-t)+d-z)) : K*t ≤ K+K/p*d-K/p*z := by
    rw [← sub_nonneg]; refine (div_nonneg h p0.le).trans_eq ?_; field_simp; /-> ⊢ K * (p * (1 - t) + d - z) = K * (p + d - z - p * t) -/ ring
  refine ⟨(le_abs_self _).trans (by rw [abs_mul]; exact mul_le_of_le_one_right (abs_nonneg _) T),fun m => ?_,fun ⟨m,l⟩ => ?_⟩
  --> m : mode s K a b = 1  ⊢ K * t ≤ coA s K a b - coB s K a b * XX s c ^ 2
  · obtain ⟨k,p,q⟩ : 0<K ∧ a<nn s ∧ b<nn s := by unfold mode at m; /-> m : (if 0 < K ∧ a < nn s ∧ b < nn s then 1 else if K ≤ 0 ∧ 0 < a ∧ 0 < b then 2 else 0) = 1 -/ split_ifs at m <;> first | assumption | omega
    have ah := A.hi p; have bh := B.hi q
    --> ah : x < XX s (a + 1);  bh : y < XX s (b + 1)
    simp only [coA,coB,m,if_true]
    --> ⊢ K * t ≤ K + K / (2 * XX s (a + 1) * XX s (b + 1)) * max (XX s (a + 1) - XX s b) (XX s (b + 1) - XX s a) ^ 2 - K / (2 * XX s (a + 1) * XX s (b + 1)) * XX s c ^ 2
    apply key _ _ _ (by nlinarith) (mul_nonneg k.le _)
    --> ⊢ 0 ≤ 2 * XX s (a + 1) * XX s (b + 1) * (1 - t) + … - XX s c ^ 2
    have := mul_le_mul_of_nonneg_right (mul_le_mul ah.le bh.le y0 (by linarith)) t1
    --> this : x * y * (1 - t) ≤ XX s (a + 1) * XX s (b + 1) * (1 - t)
    have := pow_le_pow_left₀ C.z C.lo 2
    --> this : XX s c ^ 2 ≤ z ^ 2
    have : (x-y)^2 ≤ (max (XX s (a+1)-XX s b) (XX s (b+1)-XX s a))^2 := sq_le_sq' (neg_le.1 (le_max_of_le_right (by linarith))) (le_max_of_le_left (by linarith))
    linarith
  --> x✝ : mode s K a b = 2 ∧ c < nn s;  m : mode s K a b = 2;  l : c < nn s
  --> ⊢ K * t ≤ coA s K a b - coB s K a b * XX s (c + 1) ^ 2
  · obtain ⟨k,p,q⟩ : K ≤ 0 ∧ 0<a ∧ 0<b := by unfold mode at m; /-> m : (if 0 < K ∧ a < nn s ∧ b < nn s then 1 else if K ≤ 0 ∧ 0 < a ∧ 0 < b then 2 else 0) = 2 -/ split_ifs at m <;> first | assumption | omega
    have ah := A.p p; have bh := B.p q
    --> ah : 0 < XX s a;  bh : 0 < XX s b
    simp only [coA,coB,m,if_true,show ¬ (2=1) by omega,if_false]
    --> ⊢ K * t ≤ K + K / (2 * XX s a * XX s b) * dlo s a b ^ 2 - K / (2 * XX s a * XX s b) * XX s (c + 1) ^ 2
    apply key _ _ _ (by positivity) (mul_nonneg_of_nonpos_of_nonpos k _)
    --> ⊢ 2 * XX s a * XX s b * (1 - t) + dlo s a b ^ 2 - XX s (c + 1) ^ 2 ≤ 0
    have := mul_le_mul_of_nonneg_right (mul_le_mul al bl bh.le x0) t1
    --> this : XX s a * XX s b * (1 - t) ≤ x * y * (1 - t)
    have := pow_le_pow_left₀ (C.z.trans C.lo) (C.hi l).le 2
    --> this : z ^ 2 ≤ XX s (c + 1) ^ 2
    have : dlo s a b^2 ≤ (x-y)^2 := by
      unfold dlo; split_ifs with u u
      --> u : b < a  ⊢ (XX s a - XX s (b + 1)) ^ 2 ≤ (x - y) ^ 2
      · exact pow_le_pow_left₀ (sub_nonneg.2 (G.mono u A.le)) (by linarith [B.hi (u.trans_le A.le)]) 2
      --> u✝ : ¬b < a;  u : a < b  ⊢ (XX s b - XX s (a + 1)) ^ 2 ≤ (x - y) ^ 2
      · rw [sub_sq_comm x]; /-> ⊢ (XX s b - XX s (a + 1)) ^ 2 ≤ (y - x) ^ 2 -/ exact pow_le_pow_left₀ (sub_nonneg.2 (G.mono u B.le)) (by linarith [A.hi (u.trans_le B.le)]) 2
      --> u✝ : ¬b < a;  u : ¬a < b  ⊢ 0 ^ 2 ≤ (x - y) ^ 2
      · simpa using sq_nonneg (x-y)
    linarith
def cs (u v : Space) := ∑ k, dir u k*dir v k
lemma cs_law {x y z : Space} (a : 0<‖x-y‖) (b : 0<‖x-z‖) : |cs (x-y) (x-z)| ≤ 1 ∧ ‖y-z‖^2=‖x-y‖^2+‖x-z‖^2-2*‖x-y‖*‖x-z‖*cs (x-y) (x-z) := by
  constructor
  --> ⊢ |cs (x - y) (x - z)| ≤ 1
  · rw [← sq_le_one_iff_abs_le_one]; /-> ⊢ cs (x - y) (x - z) ^ 2 ≤ 1 -/ simpa only [dir_sq a,dir_sq b,mul_one,cs] using sum_mul_sq_le_sq_mul_sq univ (dir (x-y)) (dir (x-z))
  --> ⊢ ‖y - z‖ ^ 2 = ‖x - y‖ ^ 2 + ‖x - z‖ ^ 2 - 2 * ‖x - y‖ * ‖x - z‖ * cs (x - y) (x - z)
  · simp only [EuclideanSpace.real_norm_sq_eq,cs,dir,Fin.sum_univ_three,PiLp.sub_apply]; field_simp; /-> ⊢ (y.ofLp 0 - z.ofLp 0) ^ 2 + (y.ofLp 1 - z.ofLp 1) ^ 2 + (y.ofLp 2 - z.ofLp 2) ^ 2 = (x.ofLp 0 - y.ofLp 0) ^ 2 + (x.ofLp 1 - y.ofLp 1) ^ 2 + (x.ofLp 2 - y.ofLp 2) ^ 2 + ((x.ofLp 0 - z.ofLp 0) ^ 2 + (x.ofLp 1 - z.ofLp 1) ^ 2 + (x.ofLp 2 - z.ofLp 2) ^ 2) - 2 * ((x.ofLp 0 - y.ofLp 0) * (x.ofLp 0 - z.ofLp 0) + (x.ofLp 1 - y.ofLp 1) * (x.ofLp 1 - z.ofLp 1) + (x.ofLp 2 - y.ofLp 2) * (x.ofLp 2 - z.ofLp 2)) -/ ring
def ce (s : ℕ) (x : Config 5) (i j : Fin 5) := cell (XX s) (nn s) ‖x i-x j‖
lemma ce_symm (s x i j) : ce s x i j=ce s x j i := by unfold ce; /-> ⊢ cell (XX s) (nn s) ‖x i - x j‖ = cell (XX s) (nn s) ‖x j - x i‖ -/ rw [norm_sub_rev]
def cr (s : ℕ) (x : Config 5) (i j k : Fin 5) := KK s i j k (ce s x i j) (ce s x i k)*cs (x i-x j) (x i-x k)+ZZ s i j k (ce s x i j) (ce s x i k)
def Dis (x : Config 5) := ∀ i j, i≠j → 0<‖x i-x j‖
lemma pick {p q : Prop} [Decidable p] [Decidable q] {v F A B C : ℝ} (h : v ≤ F ∧ (p → v ≤ A-B) ∧ (q → v ≤ A-C)) {Z T : ℝ} :
    v+Z-T ≤  if p then min (F+Z-T) (A+Z-T-B) else if q then min (F+Z-T) (A+Z-T-C) else F+Z-T := by
  obtain ⟨a,b,c⟩ := h
  --> a : v ≤ F;  b : p → v ≤ A - B;  c : q → v ≤ A - C
  split_ifs with u u
  --> u : p  ⊢ v + Z - T ≤ min (F + Z - T) (A + Z - T - B)
  · exact le_min (by linarith) (by linarith [b u])
  --> u✝ : ¬p;  u : q  ⊢ v + Z - T ≤ min (F + Z - T) (A + Z - T - C)
  · exact le_min (by linarith) (by linarith [c u])
  --> u✝ : ¬p;  u : ¬q  ⊢ v + Z - T ≤ F + Z - T
  · linarith
lemma tria {s x} {i j k : Fin 5} (G : Grid (XX s) (nn s)) (D : Dis x) (p : i<j) (q : j<k) (h : bad s i j k=0) :
    cr s x i j k+cr s x j i k+cr s x k i j+CC s i j k ≤ TT s i j k (ce s x i j)+TT s i k j (ce s x i k)+TT s j k i (ce s x j k) := by
  have I (i j) : Inn (XX s) (nn s) (ce s x i j) ‖x i-x j‖ := G.inn (norm_nonneg _)
  have M (i j) := mem_range_succ_iff.2 (I i j).le
  --> M : ∀ (i j : Fin 5), ce s x i j ∈ range (nn s).succ
  have V (i j k : Fin 5) (a : i≠j) (b : i≠k) := vtx (K := KK s i j k (ce s x i j) (ce s x i k)) G (I i j) (I i k) (I j k) (cs_law (D _ _ a) (D _ _ b)).1 (cs_law (D _ _ a) (D _ _ b)).2
  have N (i j k) : ¬(ce s x i j<ce s x j k ∧ ce s x i k<ce s x j k ∧ XX s (ce s x i j+1)+XX s (ce s x i k+1)<XX s (ce s x j k)) := fun ⟨a,b,c⟩ => by
    --> p : i✝ < j✝;  q : j✝ < k✝;  h : bad s ↑i✝ ↑j✝ ↑k✝ = 0
    --> x✝ : ce s x i j < ce s x j k ∧ ce s x i k < ce s x j k ∧ XX s (ce s x i j + 1) + XX s (ce s x i k + 1) < XX s (ce s x j k)
    --> a : ce s x i j < ce s x j k;  b : ce s x i k < ce s x j k
    --> c : XX s (ce s x i j + 1) + XX s (ce s x i k + 1) < XX s (ce s x j k)  ⊢ False
    have := dist_triangle_left (x j) (x k) (x i)
    --> this : dist (x j) (x k) ≤ dist (x i) (x j) + dist (x i) (x k)
    simp only [dist_eq_norm] at this
    --> this : ‖x j - x k‖ ≤ ‖x i - x j‖ + ‖x i - x k‖
    linarith [(I i j).hi (a.trans_le (I j k).le),(I i k).hi (b.trans_le (I j k).le),(I j k).lo]
  have v1 := V i j k p.ne (p.trans q).ne; have v2 := V j i k p.ne' q.ne; have v3 := V k i j (p.trans q).ne' q.ne'
  have n2 := N j i k; have n3 := N k i j
  --> n2 : ¬(ce s x j i < ce s x i k ∧ ce s x j k < ce s x i k ∧ XX s (ce s x j i + 1) + XX s (ce s x j k + 1) < XX s (ce s x i k))
  --> n3 : ¬(ce s x k i < ce s x i j ∧ ce s x k j < ce s x i j ∧ XX s (ce s x k i + 1) + XX s (ce s x k j + 1) < XX s (ce s x i j))
  unfold bad at h; dsimp only at h
  have h := sum_eq_zero_iff.1 (sum_eq_zero_iff.1 (sum_eq_zero_iff.1 h _ (M i j)) _ (M i k)) _ (M j k)
  simp only [cr,ce_symm s x j i,ce_symm s x k i,ce_symm s x k j] at v2 v3 n2 n3 ⊢
  --> n2 : ¬(ce s x i j < ce s x i k ∧ ce s x j k < ce s x i k ∧ XX s (ce s x i j + 1) + XX s (ce s x j k + 1) < XX s (ce s x i k))
  --> n3 : ¬(ce s x i k < ce s x i j ∧ ce s x j k < ce s x i j ∧ XX s (ce s x i k + 1) + XX s (ce s x j k + 1) < XX s (ce s x i j))
  --> ⊢ KK s (↑i) (↑j) (↑k) (ce s x i j) (ce s x i k) * cs (x i - x j) (x i - x k) + ZZ s (↑i) (↑j) (↑k) (ce s x i j) (ce s x i k) + (KK s (↑j) (↑i) (↑k) (ce s x i j) (ce s x j k) * cs (x j - x i) (x j - x k) + ZZ s (↑j) (↑i) (↑k) (ce s x i j) (ce s x j k)) + (KK s (↑k) (↑i) (↑j) (ce s x i k) (ce s x j k) * cs (x k - x i) (x k - x j) + ZZ s (↑k) (↑i) (↑j) (ce s x i k) (ce s x j k)) + CC s ↑i ↑j ↑k ≤ …
  rcases (Ne.ite_eq_left_iff zero_ne_one).1 h with h|h|h|h
  --> h : ce s x i j < ce s x j k ∧ ce s x i k < ce s x j k ∧ XX s (ce s x i j + 1) + XX s (ce s x i k + 1) < XX s (ce s x j k)
  · exact (N i j k h).elim
  --> h : ce s x i j < ce s x i k ∧ ce s x j k < ce s x i k ∧ XX s (ce s x i j + 1) + XX s (ce s x j k + 1) < XX s (ce s x i k)
  · exact (n2 h).elim
  --> h : ce s x i k < ce s x i j ∧ ce s x j k < ce s x i j ∧ XX s (ce s x i k + 1) + XX s (ce s x j k + 1) < XX s (ce s x i j)
  · exact (n3 h).elim
  have := le_trans (add_le_add (add_le_add (pick v1) (pick v2)) (pick v3)) h
  linarith only [this]
lemma cen (n : Fin 4 → Fin 3 → ℝ) (N : ∀ j, ∑ k, n j k^2=1) (f : Fin 4 → ℝ) (g h : Fin 4 → ℕ → ℝ) {e : ℝ} (p : 0<e) :
    ∑ k, (∑ j, f j*n j k)^2 ≤ ∑ j, ((1+e)*(∑ l ∈ range 4, g j l*g j l+∑ l ∈ range 3, h j l*h j l)+4*(1+1/e)*(f j-g j 0)^2)+
    2*(1+e)*∑ j, ∑ m, if j < m then (∑ l ∈ range 4, g j l*g m l)*(∑ k, n j k*n m k)+∑ l ∈ range 3, h j l*h m l else 0 := by
  have ex (u : Fin 4 → ℝ) : ∑ k, (∑ j, u j*n j k)^2=∑ j, u j^2+2*∑ j, ∑ m, if j < m then u j*u m*∑ k, n j k*n m k else 0 := by
    simp [Fin.sum_univ_four,Fin.sum_univ_three] at N ⊢
    --> N : ∀ (j : Fin 4), n j 0 ^ 2 + n j 1 ^ 2 + n j 2 ^ 2 = 1  ⊢ (long)
    linear_combination u 0^2*N 0+u 1^2*N 1+u 2^2*N 2+u 3^2*N 3
  have y (a b : ℝ) : a^2 ≤ (1+e)*b^2+(1+1/e)*(a-b)^2 := by
    rw [← sub_nonneg]; refine (div_nonneg (sq_nonneg (e*b-(a-b))) p.le).trans_eq ?_; field_simp; /-> ⊢ (e * b - (a - b)) ^ 2 = e * b ^ 2 * (1 + e) + (a - b) ^ 2 * (e + 1) - e * a ^ 2 -/ ring
  have a (k) : (∑ j, f j*n j k)^2 ≤ (1+e)*(∑ j, g j 0*n j k)^2+(1+1/e)*(4*∑ j, (f j-g j 0)^2*n j k^2) := by
    refine (y _ (∑ j, g j 0*n j k)).trans (add_le_add le_rfl (mul_le_mul_of_nonneg_left ?_ (by positivity)))
    --> ⊢ (∑ j, f j * n j k - ∑ j, g j 0 * n j k) ^ 2 ≤ 4 * ∑ j, (f j - g j 0) ^ 2 * n j k ^ 2
    simpa [← mul_pow,sub_mul] using sq_sum_le_card_mul_sum_sq (s := univ) (f := fun j => (f j-g j 0)*n j k)
  have b := sum_le_sum (s := univ) fun k _ => a k
  --> b : ∑ i, (∑ j, f j * n j i) ^ 2 ≤ ∑ i, ((1 + e) * (∑ j, g j 0 * n j i) ^ 2 + (1 + 1 / e) * (4 * ∑ j, (f j - g j 0) ^ 2 * n j i ^ 2))
  simp only [sum_add_distrib,← mul_sum] at b
  --> b : ∑ i, (∑ j, f j * n j i) ^ 2 ≤ (1 + e) * ∑ i, (∑ j, g j 0 * n j i) ^ 2 + (1 + 1 / e) * (4 * ∑ i, ∑ j, (f j - g j 0) ^ 2 * n j i ^ 2)
  rw [sum_comm] at b; simp only [← mul_sum,N,mul_one] at b
  --> b : ∑ i, (∑ j, f j * n j i) ^ 2 ≤ … + (1 + 1 / e) * (4 * ∑ x, (f x - g x 0) ^ 2)
  have c : 0 ≤ (1+e)*(∑ l ∈ range 3, (∑ k, (∑ j, g j (l+1)*n j k)^2+(∑ j, h j l)^2)) := by positivity
  refine (b.trans (le_add_of_nonneg_right c)).trans_eq ?_
  --> ⊢ (1 + e) * ∑ i, (∑ j, g j 0 * n j i) ^ 2 + (1 + 1 / e) * (4 * ∑ x, (f x - g x 0) ^ 2) + (1 + e) * ∑ l ∈ range 3, (∑ k, (∑ j, g j (l + 1) * n j k) ^ 2 + (∑ j, h j l) ^ 2) = …
  simp only [ex]
  --> ⊢ (1 + e) * (∑ j, g j 0 ^ 2 + 2 * ∑ j, ∑ m, if j < m then g j 0 * g m 0 * ∑ k, n j k * n m k else 0) + … + (1 + e) * ∑ x ∈ range 3, ((∑ j, g j (x + 1) ^ 2 + 2 * ∑ j, ∑ m, if j < m then g j (x + 1) * g m (x + 1) * ∑ k, n j k * n m k else 0) + (∑ j, h j x) ^ 2) = …
  simp [Fin.sum_univ_four,sum_range_succ]; ring
lemma comb (e : ℝ) (Q : Fin 5 → ℝ) (d u V : Fin 5 → Fin 5 → ℝ) (c T : Fin 5 → Fin 5 → Fin 5 → ℝ) (C : ℕ → ℕ → ℕ → ℝ)
    (a : ∀ i : Fin 5, Q i ≤ ∑ j, u i (i.succAbove j)+e*∑ j, ∑ m, if j < m then c i (i.succAbove j) (i.succAbove m) else 0)
    (b : ∀ i j, i<j → u i j+u j i+e*(∑ k, if k=i ∨ k=j then 0 else T i j k) ≤ V i j+d i j+d j i)
    (t : ∀ i j k, i<j → j<k → e*(c i j k+c j i k+c k i j+C i j k) ≤ e*(T i j k+T i k j+T j k i)) :
    e*(∑ k ∈ range 5, ∑ j ∈ range k, ∑ i ∈ range j, C i j k) ≤ (∑ i, ∑ j, if i<j then V i j else 0)+∑ i : Fin 5, (∑ j, d i (i.succAbove j)-Q i) := by
  have A := sum_le_sum (s := univ) fun i _ => a i
  --> A : ∑ i, Q i ≤ ∑ i, (∑ j, u i (i.succAbove j) + e * ∑ j, ∑ m, if j < m then c i (i.succAbove j) (i.succAbove m) else 0)
  have B := sum_le_sum (s := univ) fun i _ => sum_le_sum (s := univ.filter (i < ·)) fun j h => b i j (mem_filter.1 h).2
  --> B : ∑ i, ∑ i_1 with i < i_1, (u i i_1 + u i_1 i + e * ∑ k, if k = i ∨ k = i_1 then 0 else T i i_1 k) ≤ ∑ i, ∑ i_1 with i < i_1, (V i i_1 + d i i_1 + d i_1 i)
  have D := sum_le_sum (s := univ) fun i _ => sum_le_sum (s := univ.filter (i < ·)) fun j h => sum_le_sum (s := univ.filter (j < ·)) fun k l => t i j k (mem_filter.1 h).2 (mem_filter.1 l).2
  --> D : ∑ i, ∑ i_1 with i < i_1, ∑ i_2 with i_1 < i_2, e * (c i i_1 i_2 + c i_1 i i_2 + c i_2 i i_1 + C ↑i ↑i_1 ↑i_2) ≤ ∑ i, ∑ i_1 with i < i_1, ∑ i_2 with i_1 < i_2, e * (T i i_1 i_2 + T i i_2 i_1 + T i_1 i_2 i)
  simp only [sum_filter,Fin.sum_univ_five,Fin.sum_univ_four] at A B D ⊢
  simp [Fin.succAbove,sum_range_succ] at A B D ⊢
  --> ⊢ e * (C 0 1 2 + (C 0 1 3 + (C 0 2 3 + C 1 2 3)) + (C 0 1 4 + (C 0 2 4 + C 1 2 4) + (C 0 3 4 + C 1 3 4 + C 2 3 4))) ≤ V 0 1 + V 0 2 + V 0 3 + V 0 4 + (V 1 2 + V 1 3 + V 1 4) + (V 2 3 + V 2 4) + V 3 4 + (d 0 1 + d 0 2 + d 0 3 + d 0 4 - Q 0 + (d 1 0 + d 1 2 + d 1 3 + d 1 4 - Q 1) + (d 2 0 + d 2 1 + d 2 3 + d 2 4 - Q 2) + (d 3 0 + d 3 1 + d 3 2 + d 3 4 - Q 3) + (d 4 0 + d 4 1 + d 4 2 + d 4 3 - Q 4))
  linarith
def ff (s : ℕ) (i j : Fin 5) := pl (XX s) (nn s) (vv s i j)
def fd (s : ℕ) (i j : Fin 5) := stp (XX s) (nn s) (slp (XX s) (nn s) (vv s i j))
lemma ff0 {s} {i j : Fin 5} (h : i.val=j.val ∨ (0 < s ∧ (i.val=4 ∨ (i.val=1 ∧ j.val=4)))) (r) : ff s i j r=0 ∧ fd s i j r=0 := by
  have this (c) : vv s i j c=0 := if_pos h
  simp [ff,fd,pl,stp,slp,this]
def Pot (s : ℕ) (x : Config 5) : ℝ := ∑ i : Fin 5, ∑ j : Fin 5, if i<j then chg s i j/‖x i-x j‖-wt s i j*WW s (ce s x i j) else 0
lemma loc (H : Nu.Facts) {s x} (S : s<NS) (D : Dis x) : EE s ≤ Pot s x+∑ i : Fin 5,
    (∑ j, bb s i*(fd s i j ‖x i-x j‖+2*ff s i j ‖x i-x j‖/‖x i-x j‖)-∑ k, (∑ j, ff s i j ‖x i-x j‖*dir (x i-x j) k)^2) := by
  obtain ⟨-,G,E,P,-,-,B0,B1,-⟩ := H
  --> G : ∀ s < NS, XX s 0 = 0 ∧ ∀ c < nn s, XX s c < XX s (c + 1)
  --> E : ∀ s < NS, 0 < et s ∧ ∀ i < 5, bb s i ^ 2 ≤ if s = 0 then 1.9999 / (2 * mas i) else if i = 4 then 0 else if i = 1 then 1 / (2 * (mas 1 + mas 4)) else 1 / (2 * mas i)
  --> P : ∀ s < NS, ∀ j < 5, ∀ i < j, ∀ c < nn s + 1, 0 ≤ qA s i j c + qB s i j c * XX s c ∧ 0 ≤ if c < nn s then qA s i j c + qB s i j c * XX s (c + 1) else qB s i j c
  --> B0 : ∀ k < 5, ∀ j < k, ∀ i < j, ∀ s < 1, bad s i j k = 0
  --> B1 : ∀ k < 5, ∀ j < k, ∀ i < j, ∀ s < NS - 1, bad (s + 1) i j k = 0
  have G : Grid (XX s) (nn s) := G s S
  have E := (E s S).1
  --> E : 0 < et s
  have Z (i : Fin 5) := ff0 (s := s) (i := i) (j := i) (.inl rfl)
  --> Z : ∀ (i : Fin 5) (r : ℝ), ff s i i r = 0 ∧ fd s i i r = 0
  refine (comb (2*(1+et s)) _ (fun i j => bb s i*(fd s i j ‖x i-x j‖+2*ff s i j ‖x i-x j‖/‖x i-x j‖))
    (fun i j => (1+et s)*(KK s i j j (ce s x i j) (ce s x i j)+ZZ s i j j (ce s x i j) (ce s x i j))+4*(1+1/et s)*(ff s i j ‖x i-x j‖-gg s i j 0 (ce s x i j))^2)
    (fun i j => chg s i j/‖x i-x j‖-wt s i j*WW s (ce s x i j)) (cr s x) (fun i j k => TT s i j k (ce s x i j)) (CC s)
    (fun i => cen (fun j => dir (x i-x (i.succAbove j))) (fun j => dir_sq (D _ _ (Fin.ne_succAbove i j))) (fun j => ff s i (i.succAbove j) ‖x i-x (i.succAbove j)‖)
      (fun j l => gg s i (i.succAbove j) l (ce s x i (i.succAbove j))) (fun j l => hh s i (i.succAbove j) l (ce s x i (i.succAbove j))) E) ?_ ?_).trans_eq ?_
  · intro i j l
    --> i j : Fin 5;  l : i < j  ⊢ (long)
    have I (i j) : Inn (XX s) (nn s) (ce s x i j) ‖x i-x j‖ := G.inn (norm_nonneg _)
    have p := P s S j j.2 i l _ (Nat.lt_succ_of_le (I i j).le)
    --> p : 0 ≤ qA s (↑i) (↑j) (ce s x i j) + qB s (↑i) (↑j) (ce s x i j) * XX s (ce s x i j) ∧ 0 ≤ if ce s x i j < nn s then qA s (↑i) (↑j) (ce s x i j) + qB s (↑i) (↑j) (ce s x i j) * XX s (ce s x i j + 1) else qB s (↑i) (↑j) (ce s x i j)
    --> ⊢ (long)
    have p := (I i j).lin (D i j l.ne) p.1 p.2
    --> p : 0 ≤ qA s (↑i) (↑j) (ce s x i j) / ‖x i - x j‖ + qB s (↑i) (↑j) (ce s x i j)  ⊢ (long)
    have m (i j : Fin 5) := mul_le_mul_of_nonneg_left (sq_btw (G.btw (vv s i j) (I i j)) (gg s i j 0 (ce s x i j))) (show 0 ≤ 4*(1+1/et s) by positivity)
    --> m : ∀ (i j : Fin 5), 4 * (1 + 1 / et s) * (pl (XX s) (nn s) (vv s ↑i ↑j) ‖x i - x j‖ - gg s (↑i) (↑j) 0 (ce s x i j)) ^ 2 ≤ 4 * (1 + 1 / et s) * max ((vv s (↑i) (↑j) (ce s x i j) - gg s (↑i) (↑j) 0 (ce s x i j)) ^ 2) ((vv s (↑i) (↑j) (ce s x i j + 1) - gg s (↑i) (↑j) 0 (ce s x i j)) ^ 2)
    --> ⊢ (long)
    have a := m i j; have b := m j i
    --> a : 4 * (1 + 1 / et s) * (pl (XX s) (nn s) (vv s ↑i ↑j) ‖x i - x j‖ - gg s (↑i) (↑j) 0 (ce s x i j)) ^ 2 ≤ 4 * (1 + 1 / et s) * max ((vv s (↑i) (↑j) (ce s x i j) - gg s (↑i) (↑j) 0 (ce s x i j)) ^ 2) ((vv s (↑i) (↑j) (ce s x i j + 1) - gg s (↑i) (↑j) 0 (ce s x i j)) ^ 2)
    --> b : 4 * (1 + 1 / et s) * (pl (XX s) (nn s) (vv s ↑j ↑i) ‖x j - x i‖ - gg s (↑j) (↑i) 0 (ce s x j i)) ^ 2 ≤ 4 * (1 + 1 / et s) * max ((vv s (↑j) (↑i) (ce s x j i) - gg s (↑j) (↑i) 0 (ce s x j i)) ^ 2) ((vv s (↑j) (↑i) (ce s x j i + 1) - gg s (↑j) (↑i) 0 (ce s x j i)) ^ 2)
    --> ⊢ (long)
    have e (i j : ℕ) : slp (XX s) (nn s) (vv s i j)=sl s i j := rfl
    have d (i j : Fin 5) : fd s i j ‖x i-x j‖=sl s i j (ce s x i j) := rfl
    simp only [ff,d,G.eq _ (I _ _),e] at a b ⊢
    --> a : 4 * (1 + 1 / et s) * (vv s (↑i) (↑j) (ce s x i j) + sl s (↑i) (↑j) (ce s x i j) * (‖x i - x j‖ - XX s (ce s x i j)) - gg s (↑i) (↑j) 0 (ce s x i j)) ^ 2 ≤ …
    --> b : 4 * (1 + 1 / et s) * (vv s (↑j) (↑i) (ce s x j i) + sl s (↑j) (↑i) (ce s x j i) * (‖x j - x i‖ - XX s (ce s x j i)) - gg s (↑j) (↑i) 0 (ce s x j i)) ^ 2 ≤ …
    --> ⊢ (long)
    simp only [qA,qB,pA,pB,sum_range,Fin.val_inj] at p
    simp only [ce_symm s x j i,norm_sub_rev (x j) (x i)] at b ⊢
    --> b : 4 * (1 + 1 / et s) * (vv s (↑j) (↑i) (ce s x i j) + sl s (↑j) (↑i) (ce s x i j) * (‖x i - x j‖ - XX s (ce s x i j)) - gg s (↑j) (↑i) 0 (ce s x i j)) ^ 2 ≤ 4 * (1 + 1 / et s) * max ((vv s (↑j) (↑i) (ce s x i j) - gg s (↑j) (↑i) 0 (ce s x i j)) ^ 2) ((vv s (↑j) (↑i) (ce s x i j + 1) - gg s (↑j) (↑i) 0 (ce s x i j)) ^ 2)
    --> ⊢ (long)
    linear_combination p+a+b-2*(bb s i*sl s i j (ce s x i j)+bb s j*sl s j i (ce s x i j))*mul_inv_cancel₀ (D i j l.ne).ne'
  --> ⊢ ∀ (i j k : Fin 5), i < j → j < k → 2 * (1 + et s) * (cr s x i j k + cr s x j i k + cr s x k i j + CC s ↑i ↑j ↑k) ≤ 2 * (1 + et s) * (TT s (↑i) (↑j) (↑k) (ce s x i j) + TT s (↑i) (↑k) (↑j) (ce s x i k) + TT s (↑j) (↑k) (↑i) (ce s x j k))
  · intro i j k p q
    --> i j k : Fin 5;  p : i < j;  q : j < k
    refine mul_le_mul_of_nonneg_left (tria G D p q ?_) (by positivity)
    --> ⊢ bad s ↑i ↑j ↑k = 0
    cases s with
    --> S : 0 < NS;  G : Grid (XX 0) (nn 0);  E : 0 < et 0
    --> Z : ∀ (i : Fin 5) (r : ℝ), ff 0 i i r = 0 ∧ fd 0 i i r = 0  ⊢ bad 0 ↑i ↑j ↑k = 0
    | zero => exact B0 k k.2 j q i p 0 one_pos
    --> S : s + 1 < NS;  G : Grid (XX (s + 1)) (nn (s + 1));  E : 0 < et (s + 1)
    --> Z : ∀ (i : Fin 5) (r : ℝ), ff (s + 1) i i r = 0 ∧ fd (s + 1) i i r = 0  ⊢ bad (s + 1) ↑i ↑j ↑k = 0
    | succ s => exact B1 k k.2 j q i p s (by omega)
  --> ⊢ (∑ i, ∑ j, if i < j then chg s ↑i ↑j / ‖x i - x j‖ - wt s ↑i ↑j * WW s (ce s x i j) else 0) + ∑ i, (∑ j, bb s ↑i * (fd s i (i.succAbove j) ‖x i - x (i.succAbove j)‖ + 2 * ff s i (i.succAbove j) ‖x i - x (i.succAbove j)‖ / ‖x i - x (i.succAbove j)‖) - ∑ k, (∑ j, ff s i (i.succAbove j) ‖x i - x (i.succAbove j)‖ * dir (x i - x (i.succAbove j)) k) ^ 2) = …
  · refine congrArg (Pot s x+·) (sum_congr rfl fun i _ => ?_)
    --> i : Fin 5;  x✝ : i ∈ univ
    --> ⊢ ∑ j, bb s ↑i * (fd s i (i.succAbove j) ‖x i - x (i.succAbove j)‖ + 2 * ff s i (i.succAbove j) ‖x i - x (i.succAbove j)‖ / ‖x i - x (i.succAbove j)‖) - ∑ k, (∑ j, ff s i (i.succAbove j) ‖x i - x (i.succAbove j)‖ * dir (x i - x (i.succAbove j)) k) ^ 2 = ∑ j, bb s ↑i * (fd s i j ‖x i - x j‖ + 2 * ff s i j ‖x i - x j‖ / ‖x i - x j‖) - ∑ k, (∑ j, ff s i j ‖x i - x j‖ * dir (x i - x j) k) ^ 2
    simp only [Fin.sum_univ_succAbove _ i,Z,mul_zero,zero_mul,zero_div,zero_add]
def ev (s : ℕ) (i l : Fin 5) : ℝ := if 0 < s ∧ l=4 then (if i=1 then 1 else 0) else if l=i then 1 else 0
lemma cert (H : Nu.Facts) {s} (S : s<NS) {ψ : Config 5 → ℝ} (T : Test ψ) {g : ℝ → ℝ} (sg : Slow g) (p : ∀ r, 0 ≤ g r) (o : s=0 → ∀ r, g r=1) :
    ∃ F, Nul F ∧ ∀ x, Dis x → F x ≤ g ‖x 1-x 4‖*(∑ i : Fin 5, bb s i^2*∑ k, DD (ev s i) ψ x k^2+(Pot s x-EE s)*ψ x^2) := by
  refine ⟨fun x => ∑ i : Fin 5, ∑ j, (g ‖x 1-x 4‖* -bb s i)*dv (ff s i j) (fd s i j) (x i-x j) (ψ x) (DD (ev s i) ψ x),.sum fun i => .sum fun j => ?_,fun x D => ?_⟩
  --> i j : Fin 5
  --> ⊢ Nul fun x => g ‖x 1 - x 4‖ * -bb s ↑i * dv (ff s i j) (fd s i j) (x i - x j) (ψ x) (DD (ev s i) ψ x)
  · by_cases h : i.val=j.val ∨ (0 < s ∧ (i.val=4 ∨ (i.val=1 ∧ j.val=4)))
    --> h : ↑i = ↑j ∨ 0 < s ∧ (↑i = 4 ∨ ↑i = 1 ∧ ↑j = 4)
    · simp [dv,ff0 h,Nul]
    --> h : ¬(↑i = ↑j ∨ 0 < s ∧ (↑i = 4 ∨ ↑i = 1 ∧ ↑j = 4))
    refine ibp (Grid.rad (H.2.1 s S) _) T (by fun_prop) _ i j ?_ fun x y => ?_
    --> ⊢ ev s i i - ev s i j = 1
    · by_cases z : 0 < s <;> simp only [ev,z] at h ⊢ <;> fin_cases i <;> fin_cases j <;> simp at h ⊢
    --> x : Config 5;  y : Space
    --> ⊢ g ‖(fun l => x l + ev s i l • y) 1 - (fun l => x l + ev s i l • y) 4‖ * -bb s ↑i = g ‖x 1 - x 4‖ * -bb s ↑i
    · rcases Nat.eq_zero_or_pos s with z|z
      --> z : s = 0
      · simp only [o z]
      --> z : s > 0
      · have : ev s i 1=ev s i 4 := by simp [ev,z,eq_comm]
        simp only [this,add_sub_add_right_eq_sub]
  --> x : Config 5;  D : Dis x
  --> ⊢ (fun x => ∑ i, ∑ j, g ‖x 1 - x 4‖ * -bb s ↑i * dv (ff s i j) (fd s i j) (x i - x j) (ψ x) (DD (ev s i) ψ x)) x ≤ …
  · simp only [mul_assoc (g _),← mul_sum _ _ (g _)]
    --> ⊢ g ‖x 1 - x 4‖ * ∑ i, ∑ i_1, -bb s ↑i * dv (ff s i i_1) (fd s i i_1) (x i - x i_1) (ψ x) (DD (ev s i) ψ x) ≤ …
    apply mul_le_mul_of_nonneg_left _ (p _)
    --> ⊢ … ≤ … + (Pot s x - EE s) * ψ x ^ 2
    have a := mul_le_mul_of_nonneg_right (loc H S D) (sq_nonneg (ψ x))
    --> a : EE s * ψ x ^ 2 ≤ (Pot s x + ∑ i, (∑ j, bb s ↑i * (fd s i j ‖x i - x j‖ + 2 * ff s i j ‖x i - x j‖ / ‖x i - x j‖) - ∑ k, (∑ j, ff s i j ‖x i - x j‖ * dir (x i - x j) k) ^ 2)) * ψ x ^ 2
    have b (i : Fin 5) : ∑ j, -bb s i*dv (ff s i j) (fd s i j) (x i-x j) (ψ x) (DD (ev s i) ψ x) ≤ bb s i^2*∑ k, DD (ev s i) ψ x k^2-
        (∑ j, bb s i*(fd s i j ‖x i-x j‖+2*ff s i j ‖x i-x j‖/‖x i-x j‖)-∑ k, (∑ j, ff s i j ‖x i-x j‖*dir (x i-x j) k)^2)*ψ x^2 := by
      have : 0 ≤ ∑ k, (bb s i*DD (ev s i) ψ x k+ψ x*∑ j, ff s i j ‖x i-x j‖*dir (x i-x j) k)^2 := by positivity
      simp only [dv,Fin.sum_univ_three,Fin.sum_univ_five] at this ⊢
      linear_combination this
    have b := sum_le_sum (s := univ) fun i _ => b i
    --> b : ∑ i, … ≤ ∑ i, (… - …)
    rw [sum_sub_distrib,← sum_mul] at b
    --> b : … ≤ ∑ x_1, bb s ↑x_1 ^ 2 * ∑ k, DD (ev s x_1) ψ x k ^ 2 - (∑ i, …) * ψ x ^ 2
    linarith
end
end

-- Module Tr
def Tr.Facts : Prop :=
  (∀ «p» : ℕ, «p» < (Numerics.«TN») → ((∀ «i» : ℕ, «i» < (5 : ℕ) → (∀ «j» : ℕ, «j» < (5 : ℕ) → ((Numerics.«TA» «p» «i» «j») = (Numerics.«TA» «p» «j» «i»)))) ∧ (Numerics.psd (5 : ℕ) fun «i» «j» : ℕ => ((Numerics.«TA» «p» «i» «j») - (if («i» = «j») then (0.001 : ℝ) else (0 : ℝ)))))) ∧
  ((∑ «p» ∈ Finset.range (Numerics.«TN»), (∑ «q» ∈ Finset.range (Numerics.«TN»), (((Numerics.«TC» «p») * (Numerics.«elem» «p» «q»)) * (Numerics.«TC» «q»)))) < (0 : ℝ)) ∧
  True
section
open QM Finset Filter Topology Numerics
lemma allowed (ψ) : particles.Allowed ψ := fun i j n e => (n ((by decide : ∀ i j : Fin 5, ![0,1,2,3,4] i= ![0,1,2,3,4] j → i=j) i j e)).elim
lemma adm {ψ : Config 5 → ℝ} (h : Trial ψ) : Admits particles.Allowed ψ := ⟨_,h.approximates,fun _ => allowed _⟩
lemma mass_eq (i) : particles.mass i=mas i := by fin_cases i <;> simp [particles,moving,mas]
lemma pot_eq : particles.potential=fun x => ∑ i : Fin 5, ∑ j ∈ Iio i, chg 0 j i/‖x i-x j‖ := by
  funext x
  --> x : Fin 5 → Space  ⊢ particles.potential x = ∑ i, ∑ j < i, chg 0 ↑j ↑i / ‖x i - x j‖
  simp only [particles,moving,nuclearRepulsion,List.map_nil,List.sum_nil,add_zero]
  --> ⊢ ∑ x_1, ∑ j < x_1, ![-1, -1, 1, 1, 1] x_1 * ![-1, -1, 1, 1, 1] j / ‖x x_1 - x j‖ = …
  refine sum_congr rfl fun i _ => sum_congr rfl fun j h => ?_
  --> i : Fin 5;  x✝ : i ∈ univ;  j : Fin 5;  h : j ∈ Iio i
  --> ⊢ ![-1, -1, 1, 1, 1] i * ![-1, -1, 1, 1, 1] j / ‖x i - x j‖ = chg 0 ↑j ↑i / ‖x i - x j‖
  rw [mem_Iio] at h
  --> h : j < i
  congr 1
  --> ⊢ ![-1, -1, 1, 1, 1] i * ![-1, -1, 1, 1, 1] j = chg 0 ↑j ↑i
  fin_cases i <;> fin_cases j <;> simp [chg] at h ⊢
lemma reg : Regular particles := Mild.regular (by rw [pot_eq]; fun_prop) (fun i => by rw [mass_eq,mas]; split_ifs <;> norm_num) (sector_labels _ _)
lemma sumI (i : Fin 5) (f : ℕ → ℝ) : ∑ j ∈ range i, f j=∑ j ∈ Iio i, f j := by
  rw [← Nat.Iio_eq_range,← Fin.map_valEmbedding_Iio,sum_map]; rfl
open QM.ECG in
lemma upperE (H : Tr.Facts) : particles.groundEnergy<UU := by
  have P (p) (h : p ∈ range TN) : (square 5 (TA p)).PosDef := posDef_square (by norm_num) (H.1 p (mem_range.1 h)).1 (H.1 p (mem_range.1 h)).2
  let u (p) := gauss (square 5 (TA p)) (points 5 fun _ _ => 0)
  have T (p) (h : p ∈ range TN) : Trial (u p) := trial_gauss (P p h) _
  have E (p) (a : p ∈ range TN) (q) (b : q ∈ range TN) : form particles (u p) (u q)-UU*∫ x, u p x*u q x=elem p q := by
    unfold elem; extract_lets A0 A1 A2 A3 A4 A5
    --> A0 A1 A2 A3 A4 A5 : ℕ → ℕ → ℝ
    --> ⊢ … = √(Real.pi ^ 5 / (A0 0 0 * A1 1 1 * A2 2 2 * A3 3 3 * A4 4 4)) ^ 3 * (∑ i ∈ range 5, (3 * ∑ j ∈ range 5, TA p i j * ∑ l ∈ range 5, A5 j l * TA q i l) / mas i + ∑ i ∈ range 5, ∑ j ∈ range i, chg 0 j i * qm_avg_inv (A5 i i - A5 i j - A5 j i + A5 j j) 0 - UU)
    obtain ⟨k,c,o,t⟩ := of_tables (P p a) (P q b) (fun _ _ => 0) (fun _ _ => 0) A0 A5 (fun _ _ => 0) rfl rfl (by simp)
    --> k : (square 5 (TA p) + square 5 (TA q))⁻¹ = square 5 A5
    --> c : centre (square 5 (TA p)) (square 5 (TA q)) (points 5 fun x x_1 => 0) (points 5 fun x x_1 => 0) = points 5 fun x x_1 => 0
    --> o : overlap (square 5 (TA p)) (square 5 (TA q)) (points 5 fun x x_1 => 0) (points 5 fun x x_1 => 0) = Real.exp (∑ i ∈ range 5, ∑ k ∈ range 3, (0 - 0) * ∑ j ∈ range 5, TA p i j * (0 - 0)) * √(Real.pi ^ 5 / ∏ k ∈ range 5, eliminate A0 k k k) ^ 3
    --> t : ∀ (i : Fin 5), kineticRatio (square 5 (TA p)) (square 5 (TA q)) (points 5 fun x x_1 => 0) (points 5 fun x x_1 => 0) i = 3 * ∑ j ∈ range 5, TA p (↑i) j * ∑ l ∈ range 5, A5 j l * TA q (↑i) l - 2 * ∑ k ∈ range 3, (∑ j ∈ range 5, TA p (↑i) j * (0 - 0)) ^ 2
    have K := ((P p a).add (P q b)).inv
    --> K : (square 5 (TA p) + square 5 (TA q))⁻¹.PosDef
    rw [k] at K
    --> K : (square 5 A5).PosDef
    have d : ∏ k ∈ range 5, eliminate A0 k k k=A0 0 0*A1 1 1*A2 2 2*A3 3 3*A4 4 4 := by
      simp only [prod_range_succ,prod_range_zero,one_mul]; /-> ⊢ eliminate A0 0 0 0 * eliminate A0 1 1 1 * eliminate A0 2 2 2 * eliminate A0 3 3 3 * eliminate A0 4 4 4 = … -/ rfl
    have v : avg (square 5 A5) (points 5 fun _ _ => 0) particles.potential=∑ i ∈ range 5, ∑ j ∈ range i, chg 0 j i*qm_avg_inv (A5 i i-A5 i j-A5 j i+A5 j j) 0 := by
      rw [pot_eq,avg_sum K _ fun _ _ => by fun_prop,sum_range]
      --> ⊢ (∑ i, avg (square 5 A5) (points 5 fun x x_1 => 0) fun x => ∑ j < i, chg 0 ↑j ↑i / ‖x i - x j‖) = ∑ i, ∑ j ∈ range ↑i, chg 0 j ↑i * qm_avg_inv (A5 ↑i ↑i - A5 (↑i) j - A5 j ↑i + A5 j j) 0
      refine sum_congr rfl fun i _ => ?_
      --> i : Fin 5;  x✝ : i ∈ univ  ⊢ (avg (square 5 A5) (points 5 fun x x_1 => 0) …) = …
      rw [avg_sum K _ fun _ _ => by fun_prop,sumI]
      --> ⊢ (∑ i_1 < i, avg (square 5 A5) (points 5 fun x x_1 => 0) fun x => chg 0 ↑i_1 ↑i / ‖x i - x i_1‖) = ∑ j < i, chg 0 ↑j ↑i * qm_avg_inv (A5 ↑i ↑i - A5 ↑i ↑j - A5 ↑j ↑i + A5 ↑j ↑j) 0
      refine sum_congr rfl fun j h => ?_
      --> j : Fin 5;  h : j ∈ Iio i
      --> ⊢ (avg (square 5 A5) (points 5 fun x x_1 => 0) fun x => chg 0 ↑j ↑i / ‖x i - x j‖) = …
      rw [avg_pair K _ _ (mem_Iio.1 h).ne']; /-> ⊢ chg 0 ↑j ↑i * qm_avg_inv (square 5 A5 i i - square 5 A5 i j - square 5 A5 j i + square 5 A5 j j) (‖points 5 (fun x x_1 => 0) i - points 5 (fun x x_1 => 0) j‖ ^ 2) = … -/ simp [square,points]
    --> v : avg (square 5 A5) (points 5 fun x x_1 => 0) particles.potential = ∑ i ∈ range 5, ∑ j ∈ range i, chg 0 j i * qm_avg_inv (A5 i i - A5 i j - A5 j i + A5 j j) 0
    simp only [u]
    --> ⊢ form particles (gauss (square 5 (TA p)) (points 5 fun x x_1 => 0)) (gauss (square 5 (TA q)) (points 5 fun x x_1 => 0)) - UU * ∫ (x : Config 5), gauss (square 5 (TA p)) (points 5 fun x x_1 => 0) x * gauss (square 5 (TA q)) (points 5 fun x x_1 => 0) x = …
    rw [form_gauss reg.weight (P p a) (P q b),integral_gauss_mul (P p a) (P q b),k,c,o,d,v]
    simp only [t,mass_eq,sub_self,mul_zero,sum_const_zero,Real.exp_zero,one_mul,zero_pow two_ne_zero,sub_zero,sum_range (n := 5)]
    ring
  have tt : Trial fun x => ∑ p ∈ range TN, TC p*u p x := Trial.sum _ fun p h => by have := T p h; /-> p : ℕ;  h : p ∈ range TN;  this : Trial (u p)  ⊢ Trial fun x => TC p * u p x -/ exact this.const_mul _
  refine reg.groundEnergy_lt (adm tt) ?_
  --> ⊢ (particles.energy fun x => ∑ p ∈ range TN, TC p * u p x) < UU * ∫ (x : Config 5), (∑ p ∈ range TN, TC p * u p x) ^ 2
  simp only [sq]
  --> ⊢ … < UU * ∫ (x : Config 5), (∑ p ∈ range TN, TC p * u p x) * ∑ p ∈ range TN, TC p * u p x
  rw [← form_self,form_sum_sum reg.weight _ _ _ _ T T,integral_sum_mul_sum _ _ _ _ fun p a q b => ((T p a).rapid.weight.mul_rapid (T q b).rapid).integrable,← sub_neg]
  --> ⊢ ∑ i ∈ range TN, ∑ j ∈ range TN, TC i * form particles (u i) (u j) * TC j - UU * ∑ i ∈ range TN, ∑ j ∈ range TN, (TC i * ∫ (x : Config 5), u i x * u j x) * TC j < 0
  refine lt_of_eq_of_lt ?_ H.2.1
  --> ⊢ … = ∑ p ∈ range TN, ∑ q ∈ range TN, TC p * elem p q * TC q
  simp only [mul_sum,← sum_sub_distrib]
  --> ⊢ ∑ x ∈ range TN, ∑ x_1 ∈ range TN, (TC x * form particles (u x) (u x_1) * TC x_1 - UU * ((TC x * ∫ (x_2 : Config 5), u x x_2 * u x_1 x_2) * TC x_1)) = …
  refine sum_congr rfl fun p a => sum_congr rfl fun q b => ?_
  --> p : ℕ;  a : p ∈ range TN;  q : ℕ;  b : q ∈ range TN
  --> ⊢ TC p * form particles (u p) (u q) * TC q - UU * ((TC p * ∫ (x : Config 5), u p x * u q x) * TC q) = TC p * elem p q * TC q
  rw [← E p a q b]; /-> ⊢ … = TC p * (form particles (u p) (u q) - UU * ∫ (x : Config 5), u p x * u q x) * TC q -/ ring
end

-- Module St
section
open QM Finset Filter Topology Numerics
noncomputable section
lemma pot2 (x) : particles.potential x=∑ i : Fin 5, ∑ j : Fin 5, if j < i then chg 0 j i/‖x j-x i‖ else 0 := by
  rw [pot_eq]; refine sum_congr rfl fun i _ => ?_
  --> i : Fin 5;  x✝ : i ∈ univ
  --> ⊢ ∑ j < i, chg 0 ↑j ↑i / ‖x i - x j‖ = ∑ j, if j < i then chg 0 ↑j ↑i / ‖x j - x i‖ else 0
  rw [← sum_filter]; /-> ⊢ ∑ j < i, chg 0 ↑j ↑i / ‖x i - x j‖ = ∑ a with a < i, chg 0 ↑a ↑i / ‖x a - x i‖ -/ exact sum_congr (by ext; simp) fun j _ => by rw [norm_sub_rev]
def er (l : Fin 5) : ℝ := if l=1 then mas 4/(mas 1+mas 4) else if l=4 then -mas 1/(mas 1+mas 4) else 0
lemma kap0 : 0<kap := by norm_num [kap]
def br (g m : ℝ → ℝ) (E : ℝ) (ψ : Config 5 → ℝ) (x : Config 5) := g ‖x 1-x 4‖*(kinetic particles.mass ψ x+(particles.potential x-E)*ψ x^2)-kap*m ‖x 1-x 4‖*∑ k, dir (x 1-x 4) k*(ψ x*DD er ψ x k)
lemma br_int {g m ψ} (a : Slow g) (b : Slow m) (T : Test ψ) (E) : Integrable (br g m E ψ) := by
  have := reg.weight
  --> this : Weight particles.potential
  unfold br DD; simp only [kinetic_eq]; /-> ⊢ Integrable (fun x => g ‖x 1 - x 4‖ * (∑ i, gradSqOf i ψ x / (2 * particles.mass i) + (particles.potential x - E) * ψ x ^ 2) - kap * m ‖x 1 - x 4‖ * ∑ k, dir (x 1 - x 4) k * (ψ x * ∑ l, er l * pd (unitOf l k) ψ x)) volume -/ fun_prop
lemma pd_dist (x : Config 5) (p : 0<‖x 1-x 4‖) : DifferentiableAt ℝ (fun x : Config 5 => ‖x 1-x 4‖) x ∧
    ∀ i k, pd (unitOf i k) (fun x : Config 5 => ‖x 1-x 4‖) x=(if i=1 then 1 else if i=4 then -1 else 0)*dir (x 1-x 4) k := by
  have n := norm_pos_iff.1 p
  --> n : x 1 - x 4 ≠ 0
  have d : DifferentiableAt ℝ (fun y : Space => ‖y‖) (x 1-x 4) := differentiableAt_id.norm ℝ n
  let L : Config 5 →L[ℝ] Space := (Slice.one 1).get-(Slice.one 4).get
  have c : HasFDerivAt (fun x : Config 5 => ‖x 1-x 4‖) _ x := HasFDerivAt.comp (f := L) x d.hasFDerivAt L.hasFDerivAt
  --> c : HasFDerivAt (fun x => ‖x 1 - x 4‖) (fderiv ℝ (fun y => ‖y‖) (x 1 - x 4) ∘SL L) x
  refine ⟨c.differentiableAt,fun i k => ?_⟩
  --> i : Fin 5;  k : Fin 3
  have := pd_norm k n
  --> this : pd (unit k) (fun y => ‖y - 0‖) (x 1 - x 4) = ((x 1 - x 4).ofLp k - WithLp.ofLp 0 k) / ‖x 1 - x 4 - 0‖
  simp [pd] at this
  --> this : (fderiv ℝ (fun y => ‖y‖) (x 1 - x 4)) (unit k) = ((x 1).ofLp k - (x 4).ofLp k) / ‖x 1 - x 4‖
  rw [pd,c.fderiv]
  --> ⊢ (fderiv ℝ (fun y => ‖y‖) (x 1 - x 4) ∘SL L) (unitOf i k) = …
  fin_cases i <;> simp [L,unitOf,dir,this]
lemma stat {g m : ℝ → ℝ} {B C ε : ℝ} (tg : Tempered g) (sm : Slow m) (b : ∀ r, 0 ≤ g r ∧ g r ≤ B) (c : ∀ r ≥ 0, 0 ≤ m r ∧ m r ≤ C)
    (d : ∀ r>0, HasDerivAt g (-m r) r) (e : 0<ε) (U : particles.groundEnergy<UU) : ∀ᶠ ψ in nearGround particles, ∫ x, br g m UU ψ x ≤ 2*ε := by
  have sma (A e : ℝ) (p : 0<e) : ∀ᶠ t in 𝓝[>] (0:ℝ), t*A<e := nhdsWithin_le_nhds (((continuous_mul_const A).tendsto' 0 0 (by simp)).eventually (gt_mem_nhds p))
  obtain ⟨t,⟨t1,t2⟩,t0 : 0<t⟩ := (((sma B (1/2) (by norm_num)).and (sma (kap*C^2) ε e)).and self_mem_nhdsWithin).exists
  --> t : ℝ;  t0 : 0 < t;  t1 : t * B < 1 / 2;  t2 : t * (kap * C ^ 2) < ε
  have lo (r) : 1/2 ≤ 1-t*g r := by nlinarith [(b r).2]
  refine eventually_nearGround.2 ⟨t*ε,by positivity,fun ψ S E => ?_⟩
  --> ψ : (Fin 5 → Space) → ℝ;  S : particles.IsState ψ
  --> E : particles.energy ψ ≤ particles.groundEnergy + t * ε
  have T : Test ψ := ⟨S.1,S.2.1⟩
  have W := reg.weight
  --> W : Weight particles.potential
  obtain ⟨f,hf⟩ : ∃ f : Config 5 → ℝ, f=fun x => √(1-t*g ‖x 1-x 4‖) := ⟨_,rfl⟩
  have tf : Tempered f := hf ▸ Tempered.sqrt (a := 1/2) (by fun_prop) (by norm_num) fun x => lo _
  obtain ⟨φ,hφ⟩ : ∃ φ : Config 5 → ℝ, φ=fun x => f x*ψ x := ⟨_,rfl⟩
  have tφ : Trial φ := by rw [hφ]; have := T.trial; /-> this : Trial ψ  ⊢ Trial fun x => f x * ψ x -/ fun_prop
  have A := reg.atLeast.admits W (adm tφ)
  --> A : particles.groundEnergy * ∫ (x : Config 5), φ x ^ 2 ≤ particles.energy φ
  have I {u : Config 5 → ℝ} (h : Trial u) : Integrable fun x => kinetic particles.mass u x+particles.potential x*u x^2 := by simp only [kinetic_eq]; /-> ⊢ Integrable (fun x => ∑ i, gradSqOf i u x / (2 * particles.mass i) + particles.potential x * u x ^ 2) volume -/ fun_prop
  have J {u : Config 5 → ℝ} (h : Trial u) (a : ℝ) : Integrable fun x => a*u x^2 := by fun_prop
  have K := (br_int tg.slow sm T UU).const_mul t
  --> K : Integrable (fun x => t * br g m UU ψ x) volume
  have := integral_mono_ae (((I tφ).sub (J tφ particles.groundEnergy)).add K) ((I T.trial).sub (J T.trial (particles.groundEnergy-t*ε))) (by
    --> ⊢ (((fun x => kinetic particles.mass φ x + particles.potential x * φ x ^ 2) - fun x => particles.groundEnergy * φ x ^ 2) + fun x => t * br g m UU ψ x) ≤ᵐ[volume] (fun x => kinetic particles.mass ψ x + particles.potential x * ψ x ^ 2) - fun x => (particles.groundEnergy - t * ε) * ψ x ^ 2
    filter_upwards [ae_distinct] with x D
    --> x : Fin 5 → Space;  D : ∀ (i j : Fin 5), i ≠ j → x i ≠ x j
    --> ⊢ (((fun x => kinetic particles.mass φ x + particles.potential x * φ x ^ 2) - fun x => particles.groundEnergy * φ x ^ 2) + fun x => t * br g m UU ψ x) x ≤ ((fun x => kinetic particles.mass ψ x + particles.potential x * ψ x ^ 2) - fun x => (particles.groundEnergy - t * ε) * ψ x ^ 2) x
    have p := norm_sub_pos_iff.2 (D 1 4 (by decide))
    --> p : 0 < ‖x 1 - x 4‖
    obtain ⟨dn,pn⟩ := pd_dist x p
    --> dn : DifferentiableAt ℝ (fun x => ‖x 1 - x 4‖) x
    --> pn : ∀ (i : Fin 5) (k : Fin 3), pd (unitOf i k) (fun x => ‖x 1 - x 4‖) x = (if i = 1 then 1 else if i = 4 then -1 else 0) * dir (x 1 - x 4) k
    have l := lo ‖x 1-x 4‖
    --> l : 1 / 2 ≤ 1 - t * g ‖x 1 - x 4‖
    have f2 : f x^2=1-t*g ‖x 1-x 4‖ := by rw [hf]; /-> ⊢ (fun x => √(1 - t * g ‖x 1 - x 4‖)) x ^ 2 = 1 - t * g ‖x 1 - x 4‖ -/ exact Real.sq_sqrt (by linarith)
    obtain ⟨z,dz,ez⟩ : ∃ z, HasDerivAt (fun r => √(1-t*g r)) z ‖x 1-x 4‖ ∧ 2*f x*z=t*m ‖x 1-x 4‖ := by
      refine ⟨_,(((d _ p).const_mul t).const_sub 1).sqrt (by linarith),?_⟩
      --> ⊢ 2 * f x * (-(t * -m ‖x 1 - x 4‖) / (2 * √(1 - t * g ‖x 1 - x 4‖))) = t * m ‖x 1 - x 4‖
      have : 0<√(1-t*g ‖x 1-x 4‖) := Real.sqrt_pos.2 (by linarith)
      rw [hf]; /-> ⊢ 2 * (fun x => √(1 - t * g ‖x 1 - x 4‖)) x * … = t * m ‖x 1 - x 4‖ -/ field_simp
    have df : DifferentiableAt ℝ f x := by rw [hf]; /-> ⊢ DifferentiableAt ℝ (fun x => √(1 - t * g ‖x 1 - x 4‖)) x -/ exact DifferentiableAt.comp (f := fun x : Config 5 => ‖x 1-x 4‖) x dz.differentiableAt dn
    have pf (v) : pd v f x=z*pd v (fun x : Config 5 => ‖x 1-x 4‖) x := by rw [hf]; /-> ⊢ pd v (fun x => √(1 - t * g ‖x 1 - x 4‖)) x = z * pd v (fun x => ‖x 1 - x 4‖) x -/ exact pd_comp (f := fun x : Config 5 => ‖x 1-x 4‖) dz dn
    have k : kinetic particles.mass φ x=f x^2*kinetic particles.mass ψ x+kap*(2*f x*z)*(∑ k, dir (x 1-x 4) k*(ψ x*DD er ψ x k))+kap*z^2*ψ x^2*∑ k, dir (x 1-x 4) k^2 := by
      simp only [kinetic_eq,gradSqOf,hφ,pd_mul df (T.smooth.differentiable (by simp) x),pf,pn,mass_eq,DD,Fin.sum_univ_five,Fin.sum_univ_three]
      simp [er,mas,kap]; ring
    have z1 : z^2 ≤ t^2*C^2 := calc
      z^2 ≤ (2*f x*z)^2 := by rw [mul_pow,mul_pow,f2]; /-> ⊢ z ^ 2 ≤ 2 ^ 2 * (1 - t * g ‖x 1 - x 4‖) * z ^ 2 -/ nlinarith only [l,sq_nonneg z]
      _ ≤ _ := by rw [ez,mul_pow]; /-> ⊢ t ^ 2 * m ‖x 1 - x 4‖ ^ 2 ≤ t ^ 2 * C ^ 2 -/ exact mul_le_mul_of_nonneg_left (pow_le_pow_left₀ (c _ p.le).1 (c _ p.le).2 2) (sq_nonneg _)
    have z2 : kap*z^2 ≤ t*ε := by nlinarith only [z1,kap0,t2,t0]
    have z3 := mul_le_mul_of_nonneg_right z2 (sq_nonneg (ψ x))
    --> z3 : kap * z ^ 2 * ψ x ^ 2 ≤ t * ε * ψ x ^ 2
    have z4 := mul_le_mul_of_nonneg_right U.le (mul_nonneg (mul_nonneg t0.le (b ‖x 1-x 4‖).1) (sq_nonneg (ψ x)))
    --> z4 : particles.groundEnergy * (t * g ‖x 1 - x 4‖ * ψ x ^ 2) ≤ UU * (t * g ‖x 1 - x 4‖ * ψ x ^ 2)
    simp only [Pi.add_apply,Pi.sub_apply,k,ez,dir_sq p,br]
    --> ⊢ f x ^ 2 * kinetic particles.mass ψ x + kap * (t * m ‖x 1 - x 4‖) * ∑ k, dir (x 1 - x 4) k * (ψ x * DD er ψ x k) + kap * z ^ 2 * ψ x ^ 2 * 1 + particles.potential x * φ x ^ 2 - particles.groundEnergy * φ x ^ 2 + t * (g ‖x 1 - x 4‖ * (kinetic particles.mass ψ x + (particles.potential x - UU) * ψ x ^ 2) - kap * m ‖x 1 - x 4‖ * ∑ k, dir (x 1 - x 4) k * (ψ x * DD er ψ x k)) ≤ … - …
    simp only [hφ,mul_pow,f2]
    --> ⊢ (1 - t * g ‖x 1 - x 4‖) * kinetic particles.mass ψ x + … + kap * z ^ 2 * ψ x ^ 2 * 1 + particles.potential x * ((1 - t * g ‖x 1 - x 4‖) * ψ x ^ 2) - particles.groundEnergy * ((1 - t * g ‖x 1 - x 4‖) * ψ x ^ 2) + … ≤ …
    linarith only [z3,z4])
  --> this : ∫ (x : Fin 5 → Space), (((fun x => kinetic particles.mass φ x + particles.potential x * φ x ^ 2) - fun x => particles.groundEnergy * φ x ^ 2) + fun x => t * br g m UU ψ x) x ≤ ∫ (x : Fin 5 → Space), ((fun x => kinetic particles.mass ψ x + particles.potential x * ψ x ^ 2) - fun x => (particles.groundEnergy - t * ε) * ψ x ^ 2) x
  rw [integral_add' ((I tφ).sub (J tφ _)) K,integral_sub' (I tφ) (J tφ _),integral_sub' (I T.trial) (J T.trial _)] at this
  --> this : ((∫ (a : Fin 5 → Space), kinetic particles.mass φ a + particles.potential a * φ a ^ 2) - ∫ (a : Fin 5 → Space), particles.groundEnergy * φ a ^ 2) + ∫ (a : Fin 5 → Space), t * br g m UU ψ a ≤ (∫ (a : Fin 5 → Space), kinetic particles.mass ψ a + particles.potential a * ψ a ^ 2) - ∫ (a : Fin 5 → Space), (particles.groundEnergy - t * ε) * ψ a ^ 2
  simp only [integral_const_mul,S.2.2.2] at this
  --> this : (… - particles.groundEnergy * ∫ (a : Fin 5 → Space), φ a ^ 2) + t * ∫ (a : Fin 5 → Space), br g m UU ψ a ≤ … - (particles.groundEnergy - t * ε) * 1
  unfold Particles.energy at A E
  --> E : ∫ (x : Fin 5 → Space), kinetic particles.mass ψ x + particles.potential x * ψ x ^ 2 ≤ particles.groundEnergy + t * ε
  --> A : … ≤ ∫ (x : Fin 5 → Space), kinetic particles.mass φ x + particles.potential x * φ x ^ 2
  exact le_of_mul_le_mul_left (by linarith) t0
lemma slices (H : Nu.Facts) {ψ : Config 5 → ℝ} (T : Test ψ) {g : ℝ → ℝ} (sg : Slow g) (p : ∀ r, 0 ≤ g r) (z : ∀ r ≥ XX 0 nR, g r=0) :
    ∃ F, Nul F ∧ ∀ x, Dis x → F x ≤ g ‖x 1-x 4‖*(kinetic particles.mass ψ x-kap*∑ k, DD er ψ x k^2+(particles.potential x+1/‖x 1-x 4‖-WF (ce 0 x 1 4))*ψ x^2) := by
  have ⟨O,G,B,_,L,_⟩ := H
  --> O : 0 < NS ∧ 0 < nR ∧ nR ≤ nn 0 ∧ (∀ c < nn 0 + 2, 0 ≤ MM c ∧ 0 ≤ WW 0 c ∧ (c < nR ∨ MM c = 0)) ∧ 0 ≤ lam ∧ 1 ≤ 2 * Real.pi * kap * min (MM 0) (MM 1)
  --> G : ∀ s < NS, XX s 0 = 0 ∧ ∀ c < nn s, XX s c < XX s (c + 1)
  --> B : ∀ s < NS, 0 < et s ∧ ∀ i < 5, bb s i ^ 2 ≤ if s = 0 then 1.9999 / (2 * mas i) else if i = 4 then 0 else if i = 1 then 1 / (2 * (mas 1 + mas 4)) else 1 / (2 * mas i)
  --> left✝ : ∀ s < NS, ∀ j < 5, ∀ i < j, ∀ c < nn s + 1, 0 ≤ qA s i j c + qB s i j c * XX s c ∧ 0 ≤ if c < nn s then qA s i j c + qB s i j c * XX s (c + 1) else qB s i j c
  --> L : ∀ c < nR, 0 < sel c ∧ sel c < NS ∧ ∀ d < nn (sel c) + 1, XX 0 (c + 1) ≤ XX (sel c) d ∨ d < nn (sel c) ∧ XX (sel c) (d + 1) ≤ XX 0 c ∨ WF c ≤ WW (sel c) d + EE (sel c)
  --> right✝ : (∀ c < nR, 0 ≤ MM c ∧ 0 ≤ ph c ∧ 0 ≤ WW 0 c ∧ 0 ≤ rA c + rB c * XX 0 c ∧ 0 ≤ rA c + rB c * XX 0 (c + 1) ∧ 0 ≤ kap * ((MM (c + 1) - MM c) / (XX 0 (c + 1) - XX 0 c) / 2 - max (MM c) (MM (c + 1)) * max (ph c) (ph (c + 1))) + lam * WW 0 c * XX 0 c ^ 2) ∧ (∀ k < 5, ∀ j < k, ∀ i < j, ∀ s < 1, bad s i j k = 0) ∧ (∀ k < 5, ∀ j < k, ∀ i < j, ∀ s < NS - 1, bad (s + 1) i j k = 0) ∧ True
  have G0 : Grid (XX 0) (nn 0) := G 0 O.1
  choose F N l using fun c : Fin nR => cert H (L c c.2).2.1 T (sg.mul (stp_slow (XX 0) (nn 0) fun d => if d=c.val then 1 else 0))
    (fun r => mul_nonneg (p r) (by unfold stp; positivity)) (fun h => ((L c c.2).1.ne' h).elim)
  --> F : Fin nR → Config 5 → ℝ;  N : ∀ (c : Fin nR), Nul (F c)
  --> l : ∀ (c : Fin nR) (x : Config 5), Dis x → F c x ≤ g ‖x 1 - x 4‖ * stp (XX 0) (nn 0) (fun d => if d = ↑c then 1 else 0) ‖x 1 - x 4‖ * (∑ i, bb (sel ↑c) ↑i ^ 2 * ∑ k, DD (ev (sel ↑c) i) ψ x k ^ 2 + (Pot (sel ↑c) x - EE (sel ↑c)) * ψ x ^ 2)
  refine ⟨fun x => ∑ c, F c x,⟨integrable_finsetSum _ fun i _ => (N i).1, by rw [integral_finsetSum _ fun i _ => (N i).1]; exact sum_eq_zero fun i _ => (N i).2⟩,fun x D => ?_⟩
  --> x : Config 5;  D : Dis x  ⊢ (fun x => ∑ c, F c x) x ≤ …
  have I : Inn _ _ (ce 0 x 1 4) _ := G0.inn (norm_nonneg (x 1-x 4))
  --> I : Inn (XX 0) (nn 0) (ce 0 x 1 4) ‖x 1 - x 4‖
  have e (v) : stp (XX 0) (nn 0) v ‖x 1-x 4‖=v (ce 0 x 1 4) := rfl
  refine (sum_le_sum fun c _ => l c x D).trans ?_
  --> ⊢ ∑ i, g ‖x 1 - x 4‖ * stp (XX 0) (nn 0) (fun d => if d = ↑i then 1 else 0) ‖x 1 - x 4‖ * (∑ i_1, bb (sel ↑i) ↑i_1 ^ 2 * ∑ k, DD (ev (sel ↑i) i_1) ψ x k ^ 2 + (Pot (sel ↑i) x - EE (sel ↑i)) * ψ x ^ 2) ≤ …
  simp only [e]
  --> ⊢ ∑ x_1, (g ‖x 1 - x 4‖ * if ce 0 x 1 4 = ↑x_1 then 1 else 0) * (∑ i, bb (sel ↑x_1) ↑i ^ 2 * ∑ k, DD (ev (sel ↑x_1) i) ψ x k ^ 2 + (Pot (sel ↑x_1) x - EE (sel ↑x_1)) * ψ x ^ 2) ≤ …
  generalize ce 0 x 1 4=c at I ⊢
  --> c : ℕ;  I : Inn (XX 0) (nn 0) c ‖x 1 - x 4‖
  --> ⊢ ∑ x_1, (g ‖x 1 - x 4‖ * if c = ↑x_1 then 1 else 0) * … ≤ g ‖x 1 - x 4‖ * (… + (… - WF c) * ψ x ^ 2)
  by_cases h : c<nR
  swap
  --> h : ¬c < nR
  · simp [z _ ((G0.mono (not_lt.1 h) I.le).trans I.lo)]
  --> h : c < nR
  rw [Fintype.sum_eq_single (⟨c,h⟩ : Fin nR) (fun d n => by rw [if_neg fun k => n (Fin.ext k.symm)]; /-> d : Fin nR;  n : d ≠ ⟨c, h⟩  ⊢ g ‖x 1 - x 4‖ * 0 * (∑ i, bb (sel ↑d) ↑i ^ 2 * ∑ k, DD (ev (sel ↑d) i) ψ x k ^ 2 + (Pot (sel ↑d) x - EE (sel ↑d)) * ψ x ^ 2) = 0 -/ simp)]
  --> ⊢ (g ‖x 1 - x 4‖ * if c = ↑⟨c, h⟩ then 1 else 0) * (∑ i, bb (sel ↑⟨c, h⟩) ↑i ^ 2 * ∑ k, DD (ev (sel ↑⟨c, h⟩) i) ψ x k ^ 2 + (Pot (sel ↑⟨c, h⟩) x - EE (sel ↑⟨c, h⟩)) * ψ x ^ 2) ≤ …
  simp only [if_true,mul_one]
  --> ⊢ g ‖x 1 - x 4‖ * (∑ x_1, bb (sel c) ↑x_1 ^ 2 * ∑ x_2, DD (ev (sel c) x_1) ψ x x_2 ^ 2 + (Pot (sel c) x - EE (sel c)) * ψ x ^ 2) ≤ …
  apply mul_le_mul_of_nonneg_left _ (p _)
  --> ⊢ ∑ x_1, bb (sel c) ↑x_1 ^ 2 * ∑ x_2, DD (ev (sel c) x_1) ψ x x_2 ^ 2 + (Pot (sel c) x - EE (sel c)) * ψ x ^ 2 ≤ kinetic particles.mass ψ x - kap * ∑ k, DD er ψ x k ^ 2 + (particles.potential x + 1 / ‖x 1 - x 4‖ - WF c) * ψ x ^ 2
  obtain ⟨s0,S,w⟩ := L c h
  --> s0 : 0 < sel c;  S : sel c < NS
  --> w : ∀ d < nn (sel c) + 1, XX 0 (c + 1) ≤ XX (sel c) d ∨ d < nn (sel c) ∧ XX (sel c) (d + 1) ≤ XX 0 c ∨ WF c ≤ WW (sel c) d + EE (sel c)
  generalize sel c=s at s0 S w ⊢
  --> s : ℕ;  s0 : 0 < s;  S : s < NS
  --> w : ∀ d < nn s + 1, XX 0 (c + 1) ≤ XX s d ∨ d < nn s ∧ XX s (d + 1) ≤ XX 0 c ∨ WF c ≤ WW s d + EE s
  --> ⊢ ∑ x_1, bb s ↑x_1 ^ 2 * ∑ x_2, DD (ev s x_1) ψ x x_2 ^ 2 + (Pot s x - EE s) * ψ x ^ 2 ≤ …
  apply add_le_add
  --> ⊢ ∑ x_1, bb s ↑x_1 ^ 2 * ∑ x_2, DD (ev s x_1) ψ x x_2 ^ 2 ≤ kinetic particles.mass ψ x - kap * ∑ k, DD er ψ x k ^ 2
  · refine (sum_le_sum fun (i : Fin 5) _ => mul_le_mul_of_nonneg_right ((B s S).2 i i.2) (by positivity)).trans_eq ?_
    --> ⊢ ∑ i, (if s = 0 then 1.9999 / (2 * mas ↑i) else if ↑i = 4 then 0 else if ↑i = 1 then 1 / (2 * (mas 1 + mas 4)) else 1 / (2 * mas ↑i)) * ∑ x_1, DD (ev s i) ψ x x_1 ^ 2 = …
    simp only [kinetic_eq,gradSqOf,mass_eq,DD,Fin.sum_univ_five,Fin.sum_univ_three]
    simp [er,ev,mas,kap,s0,s0.ne']; ring
  --> ⊢ (Pot s x - EE s) * ψ x ^ 2 ≤ (particles.potential x + 1 / ‖x 1 - x 4‖ - WF c) * ψ x ^ 2
  · apply mul_le_mul_of_nonneg_right _ (sq_nonneg _)
    --> ⊢ Pot s x - EE s ≤ particles.potential x + 1 / ‖x 1 - x 4‖ - WF c
    have J : Inn _ _ (ce s x 1 4) _ := Grid.inn (G s S) (norm_nonneg (x 1-x 4))
    --> J : Inn (XX s) (nn s) (ce s x 1 4) ‖x 1 - x 4‖
    rcases w _ (Nat.lt_succ_of_le J.le) with w|w|w
    --> w : XX 0 (c + 1) ≤ XX s (ce s x 1 4)
    · linarith [I.hi (h.trans_le O.2.2.1),J.lo]
    --> w : ce s x 1 4 < nn s ∧ XX s (ce s x 1 4 + 1) ≤ XX 0 c
    · linarith [I.lo,J.hi w.1,w.2]
    --> w : WF c ≤ WW s (ce s x 1 4) + EE s
    · have : Pot s x=particles.potential x+1/‖x 1-x 4‖-WW s (ce s x 1 4) := by
        simp only [Pot,pot2,Fin.sum_univ_five]; simp [chg,wt,s0,s0.ne']; /-> ⊢ ‖x 0 - x 1‖⁻¹ + -1 / ‖x 0 - x 2‖ + -1 / ‖x 0 - x 3‖ + -1 / ‖x 0 - x 4‖ + (-1 / ‖x 1 - x 2‖ + -1 / ‖x 1 - x 3‖ + -WW s (ce s x 1 4)) + (‖x 2 - x 3‖⁻¹ + ‖x 2 - x 4‖⁻¹) + ‖x 3 - x 4‖⁻¹ = ‖x 0 - x 1‖⁻¹ + (-1 / ‖x 0 - x 2‖ + -1 / ‖x 1 - x 2‖) + (-1 / ‖x 0 - x 3‖ + -1 / ‖x 1 - x 3‖ + ‖x 2 - x 3‖⁻¹) + (-1 / ‖x 0 - x 4‖ + -1 / ‖x 1 - x 4‖ + ‖x 2 - x 4‖⁻¹ + ‖x 3 - x 4‖⁻¹) + ‖x 1 - x 4‖⁻¹ - WW s (ce s x 1 4) -/ ring
      linarith
def wm (j : Fin 5) (ψ : Config 5 → ℝ) := ∫ x, stp (XX 0) (nn 0) (WW 0) ‖x 1-x j‖*ψ x^2
lemma virial {ε : ℝ} (e : 0<ε) : ∀ᶠ ψ in nearGround particles, 1.9999*(∑ i, (∫ x, gradSqOf i ψ x)/(2*particles.mass i))+∫ x, particles.potential x*ψ x^2 ≤ ε := by
  refine eventually_nearGround.2 ⟨ε/10000,by positivity,fun ψ S E => ?_⟩
  --> ψ : (Fin 5 → Space) → ℝ;  S : particles.IsState ψ
  --> E : particles.energy ψ ≤ particles.groundEnergy + ε / 10000
  have T : Test ψ := ⟨S.1,S.2.1⟩
  obtain ⟨t,ht⟩ : ∃ t : ℝ, t=0.9999 := ⟨_,rfl⟩
  have t0 : 0<t := by norm_num [ht]
  have s := similarity (N := 5) (.refl ℝ Space) 0 t0
  simp only [LinearIsometryEquiv.coe_refl,id,add_zero] at s
  --> s : ∀ (ψ : Config 5 → ℝ), (∫ (x : Config 5), ψ fun i => t • x i) = (∫ (x : Config 5), ψ x) / t ^ (5 * 3) ∧ (Test ψ → Test fun x => ψ fun i => t • x i) ∧ ∀ (j : Fin 5) (x : Config 5), gradSqOf j (fun x => ψ fun i => t • x i) x = t ^ 2 * gradSqOf j ψ fun i => t • x i
  have T' := (s ψ).2.1 T
  --> T' : Test fun x => ψ fun i => t • x i
  have A := reg.atLeast _ T' (allowed _)
  --> A : particles.groundEnergy * ∫ (x : Fin 5 → Space), (ψ fun i => t • x i) ^ 2 ≤ particles.energy fun x => ψ fun i => t • x i
  rw [energy_eq reg.weight T'.trial] at A
  --> A : … ≤ ∑ i, (∫ (x : Config 5), gradSqOf i (fun x => ψ fun i => t • x i) x) / (2 * particles.mass i) + ∫ (x : Fin 5 → Space), particles.potential x * (ψ fun i => t • x i) ^ 2
  rw [energy_eq reg.weight T.trial] at E
  --> E : ∑ i, (∫ (x : Config 5), gradSqOf i ψ x) / (2 * particles.mass i) + ∫ (x : Fin 5 → Space), particles.potential x * ψ x ^ 2 ≤ particles.groundEnergy + ε / 10000
  have v (x : Config 5) : particles.potential x=t*particles.potential (fun i => t • x i) := by
    simp only [pot_eq,mul_sum,← smul_sub,norm_smul,Real.norm_of_nonneg t0.le,← mul_div_assoc,mul_div_mul_left _ _ t0.ne']
  have V : ∫ x : Config 5, particles.potential x*ψ (fun i => t • x i)^2=t*((∫ x, particles.potential x*ψ x^2)/t^(5*3)) := by
    rw [← (s _).1,← integral_const_mul]; congr 1; funext x; rw [v x]; /-> x : Config 5  ⊢ (t * particles.potential fun i => t • x i) * (ψ fun i => t • x i) ^ 2 = t * ((particles.potential fun i => t • x i) * (ψ fun i => t • x i) ^ 2) -/ ring
  rw [V,(s fun x => ψ x^2).1,S.2.2.2] at A
  --> A : particles.groundEnergy * (1 / t ^ (5 * 3)) ≤ … + t * ((∫ (x : Fin 5 → Space), particles.potential x * ψ x ^ 2) / t ^ (5 * 3))
  simp only [(s ψ).2.2,integral_const_mul,fun i => (s (gradSqOf i ψ)).1] at A
  --> A : … ≤ ∑ x, t ^ 2 * ((∫ (x_1 : Config 5), gradSqOf x ψ x_1) / t ^ (5 * 3)) / (2 * particles.mass x) + …
  simp only [Fin.sum_univ_five,ht] at A E ⊢
  --> E : (∫ (x : Config 5), gradSqOf 0 ψ x) / (2 * particles.mass 0) + (∫ (x : Config 5), gradSqOf 1 ψ x) / (2 * particles.mass 1) + (∫ (x : Config 5), gradSqOf 2 ψ x) / (2 * particles.mass 2) + (∫ (x : Config 5), gradSqOf 3 ψ x) / (2 * particles.mass 3) + (∫ (x : Config 5), gradSqOf 4 ψ x) / (2 * particles.mass 4) + … ≤ particles.groundEnergy + ε / 10000
  --> ⊢ 1.9999 * ((∫ (x : Config 5), gradSqOf 0 ψ x) / (2 * particles.mass 0) + (∫ (x : Config 5), gradSqOf 1 ψ x) / (2 * particles.mass 1) + (∫ (x : Config 5), gradSqOf 2 ψ x) / (2 * particles.mass 2) + (∫ (x : Config 5), gradSqOf 3 ψ x) / (2 * particles.mass 3) + (∫ (x : Config 5), gradSqOf 4 ψ x) / (2 * particles.mass 4)) + … ≤ ε
  linear_combination 10000*E+(10000*0.9999^15)*A
lemma wsum (H : Nu.Facts) : ∀ᶠ ψ in nearGround particles, wm 2 ψ+wm 3 ψ+wm 4 ψ ≤ 0.0001-EE 0 := by
  filter_upwards [virial (ε := 0.0001) (by norm_num),nearGround_state (lt_add_one _)] with ψ V ⟨S,_⟩
  --> ψ : Config 5 → ℝ
  --> V : 1.9999 * ∑ i, (∫ (x : Config 5), gradSqOf i ψ x) / (2 * particles.mass i) + ∫ (x : Fin 5 → Space), particles.potential x * ψ x ^ 2 ≤ 1e-4
  --> S : particles.IsState ψ;  right✝ : particles.energy ψ < particles.groundEnergy + 1
  have T : Test ψ := ⟨S.1,S.2.1⟩
  have W := reg.weight
  --> W : Weight particles.potential
  have sw := stp_slow (XX 0) (nn 0) (WW 0)
  --> sw : Slow (stp (XX 0) (nn 0) (WW 0))
  obtain ⟨F,N,l⟩ := cert H H.1.1 T (Slow.const 1) (fun _ => zero_le_one) (fun _ _ => rfl)
  --> F : Config 5 → ℝ;  N : Nul F
  --> l : ∀ (x : Config 5), Dis x → F x ≤ 1 * (∑ i, bb 0 ↑i ^ 2 * ∑ k, DD (ev 0 i) ψ x k ^ 2 + (Pot 0 x - EE 0) * ψ x ^ 2)
  have := N.le (G := fun x => 1.9999*(∑ i, gradSqOf i ψ x/(2*particles.mass i))+particles.potential x*ψ x^2-EE 0*ψ x^2-stp (XX 0) (nn 0) (WW 0) ‖x 1-x 2‖*ψ x^2-stp (XX 0) (nn 0) (WW 0) ‖x 1-x 3‖*ψ x^2-stp (XX 0) (nn 0) (WW 0) ‖x 1-x 4‖*ψ x^2) (by fun_prop) fun x D => by
    --> x : Config 5;  D : ∀ (i j : Fin 5), i ≠ j → 0 < ‖x i - x j‖
    --> ⊢ F x ≤ 1.9999 * ∑ i, gradSqOf i ψ x / (2 * particles.mass i) + particles.potential x * ψ x ^ 2 - EE 0 * ψ x ^ 2 - stp (XX 0) (nn 0) (WW 0) ‖x 1 - x 2‖ * ψ x ^ 2 - stp (XX 0) (nn 0) (WW 0) ‖x 1 - x 3‖ * ψ x ^ 2 - stp (XX 0) (nn 0) (WW 0) ‖x 1 - x 4‖ * ψ x ^ 2
    refine (l x D).trans ?_
    --> ⊢ 1 * (∑ i, bb 0 ↑i ^ 2 * ∑ k, DD (ev 0 i) ψ x k ^ 2 + (Pot 0 x - EE 0) * ψ x ^ 2) ≤ …
    rw [one_mul]
    --> ⊢ … + (Pot 0 x - EE 0) * ψ x ^ 2 ≤ …
    refine (add_le_add (sum_le_sum fun (i : Fin 5) _ => mul_le_mul_of_nonneg_right ((H.2.2.1 0 H.1.1).2 i i.2) (by positivity)) le_rfl).trans_eq ?_
    --> ⊢ ∑ i, (if 0 = 0 then 1.9999 / (2 * mas ↑i) else if ↑i = 4 then 0 else if ↑i = 1 then 1 / (2 * (mas 1 + mas 4)) else 1 / (2 * mas ↑i)) * ∑ k, DD (ev 0 i) ψ x k ^ 2 + (Pot 0 x - EE 0) * ψ x ^ 2 = …
    simp only [gradSqOf,mass_eq,DD,Pot,pot2,Fin.sum_univ_five,Fin.sum_univ_three]
    simp [ev,wt,stp,ce]; ring
  --> this : 0 ≤ ∫ (x : Config 5), 1.9999 * ∑ i, gradSqOf i ψ x / (2 * particles.mass i) + particles.potential x * ψ x ^ 2 - EE 0 * ψ x ^ 2 - stp (XX 0) (nn 0) (WW 0) ‖x 1 - x 2‖ * ψ x ^ 2 - stp (XX 0) (nn 0) (WW 0) ‖x 1 - x 3‖ * ψ x ^ 2 - stp (XX 0) (nn 0) (WW 0) ‖x 1 - x 4‖ * ψ x ^ 2
  simp (disch := fun_prop) only [integral_add,integral_sub,integral_finsetSum,integral_const_mul,integral_div,S.2.2.2] at this
  --> this : 0 ≤ (((1.9999 * ∑ x, (∫ (a : Config 5), gradSqOf x ψ a) / (2 * particles.mass x) + ∫ (a : Config 5), particles.potential a * ψ a ^ 2) - EE 0 * 1 - ∫ (a : Config 5), stp (XX 0) (nn 0) (WW 0) ‖a 1 - a 2‖ * ψ a ^ 2) - ∫ (a : Config 5), stp (XX 0) (nn 0) (WW 0) ‖a 1 - a 3‖ * ψ a ^ 2) - ∫ (a : Config 5), stp (XX 0) (nn 0) (WW 0) ‖a 1 - a 4‖ * ψ a ^ 2
  unfold wm; /-> ⊢ ((∫ (x : Config 5), stp (XX 0) (nn 0) (WW 0) ‖x 1 - x 2‖ * ψ x ^ 2) + ∫ (x : Config 5), stp (XX 0) (nn 0) (WW 0) ‖x 1 - x 3‖ * ψ x ^ 2) + ∫ (x : Config 5), stp (XX 0) (nn 0) (WW 0) ‖x 1 - x 4‖ * ψ x ^ 2 ≤ 1e-4 - EE 0 -/ linarith
lemma swp {ψ} (S : particles.IsState ψ) (j : Fin 5) (J : j=2 ∨ j=3) : ∃ φ, particles.IsState φ ∧ particles.energy φ=particles.energy ψ ∧ wm 4 φ=wm j ψ := by
  let σ := Equiv.swap j 4
  refine ⟨fun x => ψ (x ∘ σ),⟨S.1.comp (contDiff_pi.2 fun i => contDiff_apply ℝ Space (σ i)),?_,allowed _,(integral_relabel σ fun x => ψ x^2).trans S.2.2.2⟩,?_,?_⟩
  --> ⊢ HasCompactSupport fun x => ψ (x ∘ ⇑σ)
  · exact S.2.1.comp_homeomorph (Homeomorph.piCongrLeft (Y := fun _ => Space) σ).symm
  --> ⊢ (particles.energy fun x => ψ (x ∘ ⇑σ)) = particles.energy ψ
  · refine Eq.trans ?_ (integral_relabel σ _)
    --> ⊢ … = ∫ (x : Config 5), kinetic particles.mass ψ (x ∘ ⇑σ) + particles.potential (x ∘ ⇑σ) * ψ (x ∘ ⇑σ) ^ 2
    unfold Particles.energy; congr 1; funext x; congr 1
    --> x : Fin 5 → Space
    --> ⊢ kinetic particles.mass (fun x => ψ (x ∘ ⇑σ)) x = kinetic particles.mass ψ (x ∘ ⇑σ)
    · rw [kinetic_eq,kinetic_eq,← Equiv.sum_comp σ]
      --> ⊢ ∑ i, gradSqOf (σ i) (fun x => ψ (x ∘ ⇑σ)) x / (2 * particles.mass (σ i)) = ∑ i, gradSqOf i ψ (x ∘ ⇑σ) / (2 * particles.mass i)
      refine sum_congr rfl fun i _ => ?_
      --> i : Fin 5;  x✝ : i ∈ univ
      --> ⊢ gradSqOf (σ i) (fun x => ψ (x ∘ ⇑σ)) x / (2 * particles.mass (σ i)) = gradSqOf i ψ (x ∘ ⇑σ) / (2 * particles.mass i)
      have : particles.mass (σ i)=particles.mass i := by rcases J with rfl|rfl <;> fin_cases i <;> rfl
      simp only [gradSqOf,pd_relabel,this]
    --> x : Fin 5 → Space
    --> ⊢ particles.potential x * (fun x => ψ (x ∘ ⇑σ)) x ^ 2 = particles.potential (x ∘ ⇑σ) * ψ (x ∘ ⇑σ) ^ 2
    · congr 1
      --> ⊢ particles.potential x = particles.potential (x ∘ ⇑σ)
      simp only [pot2,Fin.sum_univ_five]
      rcases J with rfl|rfl <;> simp [σ,chg,Equiv.swap_apply_def,norm_sub_rev] <;> ring
  --> ⊢ (wm 4 fun x => ψ (x ∘ ⇑σ)) = wm j ψ
  · refine Eq.trans ?_ (integral_relabel σ _)
    --> ⊢ (wm 4 fun x => ψ (x ∘ ⇑σ)) = ∫ (x : Config 5), stp (XX 0) (nn 0) (WW 0) ‖(x ∘ ⇑σ) 1 - (x ∘ ⇑σ) j‖ * ψ (x ∘ ⇑σ) ^ 2
    have a : σ 1=1 := by rcases J with rfl|rfl <;> rfl
    have b : σ j=4 := by simp [σ]
    simp only [wm,Function.comp_apply,a,b]
lemma wfreq (H : Nu.Facts) : ∃ᶠ ψ in nearGround particles, wm 4 ψ ≤ (0.0001-EE 0)/3 := by
  intro h
  --> h : ∀ᶠ (x : Config 5 → ℝ) in nearGround particles, ¬(fun ψ => wm 4 ψ ≤ (1e-4 - EE 0) / 3) x  ⊢ False
  obtain ⟨e,p,h⟩ := eventually_nearGround.1 h
  --> e : ℝ;  p : e > 0
  --> h : ∀ (ψ : (Fin 5 → Space) → ℝ), particles.IsState ψ → particles.energy ψ ≤ particles.groundEnergy + e → ¬… ψ
  have := reg.neBot
  --> this : (nearGround particles).NeBot
  obtain ⟨ψ,w,S,E⟩ := ((wsum H).and (eventually_nearGround.2 ⟨e,p,fun ψ a b => And.intro a b⟩)).exists
  --> ψ : Config 5 → ℝ;  w : wm 2 ψ + wm 3 ψ + wm 4 ψ ≤ 1e-4 - EE 0;  S : particles.IsState ψ
  --> E : particles.energy ψ ≤ particles.groundEnergy + e
  obtain ⟨a,a1,a2,a3⟩ := swp S 2 (.inl rfl)
  --> a : (Fin 5 → Space) → ℝ;  a1 : particles.IsState a;  a2 : particles.energy a = particles.energy ψ
  --> a3 : wm 4 a = wm 2 ψ
  obtain ⟨b,b1,b2,b3⟩ := swp S 3 (.inr rfl)
  --> b : (Fin 5 → Space) → ℝ;  b1 : particles.IsState b;  b2 : particles.energy b = particles.energy ψ
  --> b3 : wm 4 b = wm 3 ψ
  linarith [not_le.1 (h ψ S E),not_le.1 (h a a1 (a2.le.trans E)),not_le.1 (h b b1 (b2.le.trans E))]
end
end

-- Module Fi
section
open QM Finset Filter Topology Numerics
lemma radial (H : Nu.Facts) : ∃ M M' f f' C, Rad M M' ∧ Rad f f' ∧ (∀ r ≥ 0, 0 ≤ M r ∧ M r ≤ C) ∧ (∀ r ≥ XX 0 nR, M r=0 ∧ M' r=0) ∧
    (∀ r>0, r<XX 0 1 → 1 ≤ 2*Real.pi*kap*M r) ∧ ∀ r>0, r<XX 0 nR →
    0 ≤ kap*(f' r+2*f r/r-f r^2)-1/r+WF (cell (XX 0) (nn 0) r)-UU ∧ 0 ≤ kap*(M' r/2-M r*f r)+lam*stp (XX 0) (nn 0) (WW 0) r*r^2 := by
  obtain ⟨⟨S,R0,R,Z,L,O⟩,G,-,-,-,P,-⟩ := H
  --> S : 0 < NS;  R0 : 0 < nR;  R : nR ≤ nn 0
  --> Z : ∀ c < nn 0 + 2, 0 ≤ MM c ∧ 0 ≤ WW 0 c ∧ (c < nR ∨ MM c = 0);  L : 0 ≤ lam
  --> O : 1 ≤ 2 * Real.pi * kap * min (MM 0) (MM 1)
  --> G : ∀ s < NS, XX s 0 = 0 ∧ ∀ c < nn s, XX s c < XX s (c + 1)
  --> P : ∀ c < nR, 0 ≤ MM c ∧ 0 ≤ ph c ∧ 0 ≤ WW 0 c ∧ 0 ≤ rA c + rB c * XX 0 c ∧ 0 ≤ rA c + rB c * XX 0 (c + 1) ∧ 0 ≤ kap * ((MM (c + 1) - MM c) / (XX 0 (c + 1) - XX 0 c) / 2 - max (MM c) (MM (c + 1)) * max (ph c) (ph (c + 1))) + lam * WW 0 c * XX 0 c ^ 2
  have G : Grid (XX 0) (nn 0) := G 0 S
  have Z1 (c) (h : c ≤ nn 0) := Z c (by omega)
  --> Z1 : ∀ c ≤ nn 0, 0 ≤ MM c ∧ 0 ≤ WW 0 c ∧ (c < nR ∨ MM c = 0)
  have Z2 (c) (h : c ≤ nn 0) := Z (c+1) (by omega)
  --> Z2 : ∀ c ≤ nn 0, 0 ≤ MM (c + 1) ∧ 0 ≤ WW 0 (c + 1) ∧ (c + 1 < nR ∨ MM (c + 1) = 0)
  have k0 := kap0
  --> k0 : 0 < kap
  refine ⟨_,_,_,_,∑ c ∈ range (nn 0+2), MM c,G.rad MM,G.rad ph,fun r p => ?_,fun r p => ?_,fun r p q => ?_,fun r p q => ?_⟩
  --> r : ℝ;  p : r ≥ 0  ⊢ 0 ≤ pl (XX 0) (nn 0) MM r ∧ pl (XX 0) (nn 0) MM r ≤ ∑ c ∈ range (nn 0 + 2), MM c
  · have I := G.inn p; have b := G.btw MM I; have l := I.le
    --> I : Inn (XX 0) (nn 0) (cell (XX 0) (nn 0) r) r
    --> b : pl (XX 0) (nn 0) MM r ∈ Set.uIcc (MM (cell (XX 0) (nn 0) r)) (MM (cell (XX 0) (nn 0) r + 1))
    --> l : cell (XX 0) (nn 0) r ≤ nn 0
    refine ⟨(le_min (Z1 _ l).1 (Z2 _ l).1).trans b.1,b.2.trans (max_le ?_ ?_)⟩ <;>
      exact single_le_sum (fun c h => (Z c (mem_range.1 h)).1) (mem_range.2 (by omega))
  --> r : ℝ;  p : r ≥ XX 0 nR  ⊢ pl (XX 0) (nn 0) MM r = 0 ∧ stp (XX 0) (nn 0) (slp (XX 0) (nn 0) MM) r = 0
  · have I := G.inn (r := r) (le_trans (G.1 ▸ G.mono (Nat.zero_le _) R) p)
    --> I : Inn (XX 0) (nn 0) (cell (XX 0) (nn 0) r) r
    have l : nR ≤ cell (XX 0) (nn 0) r := Nat.le_findGreatest R p
    simp [G.eq _ I,stp,slp,(Z1 _ I.le).2.2.resolve_left (by omega),(Z2 _ I.le).2.2.resolve_left (by omega)]
  --> r : ℝ;  p : r > 0;  q : r < XX 0 1  ⊢ 1 ≤ 2 * Real.pi * kap * pl (XX 0) (nn 0) MM r
  · exact O.trans (mul_le_mul_of_nonneg_left (G.btw MM (c := 0) ⟨Nat.zero_le _,G.1.ge,by simp,G.1.le.trans p.le,fun _ => q⟩).1 (by positivity))
  --> r : ℝ;  p : r > 0;  q : r < XX 0 nR
  --> ⊢ 0 ≤ kap * (stp (XX 0) (nn 0) (slp (XX 0) (nn 0) ph) r + 2 * pl (XX 0) (nn 0) ph r / r - pl (XX 0) (nn 0) ph r ^ 2) - 1 / r + WF (cell (XX 0) (nn 0) r) - UU ∧ 0 ≤ kap * (stp (XX 0) (nn 0) (slp (XX 0) (nn 0) MM) r / 2 - pl (XX 0) (nn 0) MM r * pl (XX 0) (nn 0) ph r) + …
  · have I := G.inn p.le
    --> I : Inn (XX 0) (nn 0) (cell (XX 0) (nn 0) r) r
    unfold stp; generalize cell (XX 0) (nn 0) r=c at *
    --> c : ℕ;  I : Inn (XX 0) (nn 0) c r
    --> ⊢ 0 ≤ kap * (slp (XX 0) (nn 0) ph c + 2 * pl (XX 0) (nn 0) ph r / r - pl (XX 0) (nn 0) ph r ^ 2) - 1 / r + WF c - UU ∧ 0 ≤ kap * (slp (XX 0) (nn 0) MM c / 2 - …) + lam * WW 0 c * r ^ 2
    have l : c<nR := by by_contra n; /-> n : ¬c < nR  ⊢ False -/ linarith [G.mono (not_lt.1 n) I.le,I.lo]
    have l' := l.trans_le R
    --> l' : c < nn 0
    obtain ⟨m0,p0,w0,a,b,d⟩ := P c l
    --> m0 : 0 ≤ MM c;  p0 : 0 ≤ ph c;  w0 : 0 ≤ WW 0 c;  a : 0 ≤ rA c + rB c * XX 0 c
    --> b : 0 ≤ rA c + rB c * XX 0 (c + 1)
    --> d : 0 ≤ kap * ((MM (c + 1) - MM c) / (XX 0 (c + 1) - XX 0 c) / 2 - max (MM c) (MM (c + 1)) * max (ph c) (ph (c + 1))) + lam * WW 0 c * XX 0 c ^ 2
    have bp := G.btw ph I; have bm := G.btw MM I
    --> bp : pl (XX 0) (nn 0) ph r ∈ Set.uIcc (ph c) (ph (c + 1))
    --> bm : pl (XX 0) (nn 0) MM r ∈ Set.uIcc (MM c) (MM (c + 1))
    constructor
    --> ⊢ 0 ≤ kap * (slp (XX 0) (nn 0) ph c + 2 * pl (XX 0) (nn 0) ph r / r - pl (XX 0) (nn 0) ph r ^ 2) - 1 / r + WF c - UU
    · have u := I.lin p a (by rwa [if_pos l'])
      --> u : 0 ≤ rA c / r + rB c
      have v := mul_le_mul_of_nonneg_left (sq_btw bp 0) k0.le
      --> v : kap * (pl (XX 0) (nn 0) ph r - 0) ^ 2 ≤ kap * max ((ph c - 0) ^ 2) ((ph (c + 1) - 0) ^ 2)
      have e : slp (XX 0) (nn 0) ph c=phs c := if_pos l'
      simp only [sub_zero,G.eq _ I,e,rA,rB] at u v ⊢
      --> u : 0 ≤ (2 * kap * (ph c - phs c * XX 0 c) - 1) / r + (kap * (3 * phs c - max (ph c ^ 2) (ph (c + 1) ^ 2)) + WF c - UU)
      --> v : kap * (ph c + phs c * (r - XX 0 c)) ^ 2 ≤ kap * max (ph c ^ 2) (ph (c + 1) ^ 2)
      --> ⊢ 0 ≤ kap * (phs c + 2 * (ph c + phs c * (r - XX 0 c)) / r - (ph c + phs c * (r - XX 0 c)) ^ 2) - 1 / r + WF c - UU
      linear_combination u+v-2*kap*phs c*mul_inv_cancel₀ p.ne'
    --> ⊢ 0 ≤ kap * (slp (XX 0) (nn 0) MM c / 2 - pl (XX 0) (nn 0) MM r * pl (XX 0) (nn 0) ph r) + lam * WW 0 c * r ^ 2
    · have u := mul_le_mul_of_nonneg_left (mul_le_mul bp.2 bm.2 ((le_min m0 (Z2 _ I.le).1).trans bm.1) (le_max_of_le_left p0)) k0.le
      --> u : kap * (pl (XX 0) (nn 0) ph r * pl (XX 0) (nn 0) MM r) ≤ kap * (max (ph c) (ph (c + 1)) * max (MM c) (MM (c + 1)))
      have v := mul_le_mul_of_nonneg_left (pow_le_pow_left₀ I.z I.lo 2) (mul_nonneg L w0)
      --> v : lam * WW 0 c * XX 0 c ^ 2 ≤ lam * WW 0 c * r ^ 2
      rw [slp,if_pos l']; /-> ⊢ 0 ≤ kap * ((MM (c + 1) - MM c) / (XX 0 (c + 1) - XX 0 c) / 2 - …) + lam * WW 0 c * r ^ 2 -/ linarith only [u,v,d]
lemma contact (H : Nu.Facts) (U : particles.groundEnergy<UU) {a : ℝ} (a0 : 0<a) (a1 : ga a (XX 0 1)<1) :
    ∀ᶠ ψ in nearGround particles, mean (fun x => ga a ‖x 1-x 4‖) ψ ≤ lam*wm 4 ψ+3 := by
  obtain ⟨M,M',f,f',C,rM,rf,bM,zM,oM,P⟩ := radial H
  --> M M' f f' : ℝ → ℝ;  C : ℝ;  rM : Rad M M';  rf : Rad f f';  bM : ∀ r ≥ 0, 0 ≤ M r ∧ M r ≤ C
  --> zM : ∀ r ≥ XX 0 nR, M r = 0 ∧ M' r = 0;  oM : ∀ r > 0, r < XX 0 1 → 1 ≤ 2 * Real.pi * kap * M r
  --> P : ∀ r > 0, r < XX 0 nR → 0 ≤ kap * (f' r + 2 * f r / r - f r ^ 2) - 1 / r + WF (cell (XX 0) (nn 0) r) - UU ∧ 0 ≤ kap * (M' r / 2 - M r * f r) + lam * stp (XX 0) (nn 0) (WW 0) r * r ^ 2
  obtain ⟨σ,σ',rσ,⟨mσ,B,bσ⟩,pσ,dσ⟩ := ex_sig a0
  --> σ σ' : ℝ → ℝ;  rσ : Rad σ σ';  mσ : Measurable σ;  B : ℝ;  bσ : ∀ (r : ℝ), |σ r| ≤ B
  --> pσ : ∀ (r : ℝ), 0 ≤ σ r;  dσ : ∀ r > 0, σ r * r ^ 2 ≤ 1 ∧ σ' r = 4 * Real.pi * ga a r - 2 * (σ r / r)
  have ⟨S,R0,R,Z,L,_⟩ := H.1
  --> S : 0 < NS;  R0 : 0 < nR;  R : nR ≤ nn 0
  --> Z : ∀ c < nn 0 + 2, 0 ≤ MM c ∧ 0 ≤ WW 0 c ∧ (c < nR ∨ MM c = 0);  L : 0 ≤ lam
  --> right✝ : 1 ≤ 2 * Real.pi * kap * min (MM 0) (MM 1)
  have G : Grid (XX 0) (nn 0) := H.2.1 0 S
  have rm := rM.mul rσ
  --> rm : Rad (fun r => M r * σ r) fun r => M' r * σ r + M r * σ' r
  have bm (r : ℝ) (p : r ≥ 0) : 0 ≤ M r*σ r ∧ M r*σ r ≤ C*B := ⟨mul_nonneg (bM r p).1 (pσ r),mul_le_mul (bM r p).2 (le_of_abs_le (bσ r)) (pσ r) ((bM r p).1.trans (bM r p).2)⟩
  obtain ⟨g,tg,bg,zg,dg⟩ := ex_g (R := XX 0 nR) (G.1 ▸ G.mono (Nat.zero_le _) R) rm.s.measurable rm.c bm fun r p => by simp [zM r p]
  --> g : ℝ → ℝ;  tg : Tempered g;  bg : ∀ (r : ℝ), 0 ≤ g r ∧ g r ≤ C * B * XX 0 nR
  --> zg : ∀ r ≥ XX 0 nR, g r = 0;  dg : ∀ r > 0, HasDerivAt g (-(M r * σ r)) r
  have rg : Rad g (fun r => -(M r*σ r)) := ⟨tg.slow,rm.s.neg,fun r p => (dg r p).continuousAt.continuousWithinAt,∅,by simp,fun r p _ => dg r p⟩
  have key (r : ℝ) (p : 0<r) : ga a r ≤ 1+lam*stp (XX 0) (nn 0) (WW 0) r+g r*(kap*(f' r+2*f r/r-f r^2)-1/r+WF (cell (XX 0) (nn 0) r)-UU)+σ r*(kap*(M' r/2-M r*f r))+2*Real.pi*kap*M r*ga a r := by
    have w : 0 ≤ lam*stp (XX 0) (nn 0) (WW 0) r := mul_nonneg L (Z _ ((cell_le r).trans_lt (by omega))).2.1
    have u : ga a r ≤ 1+2*Real.pi*kap*M r*ga a r := by
      have gp := ga_pos a r
      --> gp : 0 ≤ ga a r
      rcases lt_or_ge r (XX 0 1) with l|l
      --> l : r < XX 0 1
      · nlinarith only [gp,oM r p l]
      --> l : XX 0 1 ≤ r
      · have := ga_anti a0 (pow_le_pow_left₀ (G.1 ▸ G.mono (Nat.zero_le 1) (by omega)) l 2)
        --> this : ga a r ≤ ga a (XX 0 1)
        have := kap0; have := (bM r p.le).1
        --> this✝ : 0 < kap;  this : 0 ≤ M r
        have : 0 ≤ 2*Real.pi*kap*M r*ga a r := by positivity
        linarith
    rcases lt_or_ge r (XX 0 nR) with l|l
    --> l : r < XX 0 nR
    · linarith only [u,mul_nonneg (bg r).1 (P r p l).1,mul_nonneg (pσ r) (P r p l).2,mul_le_mul_of_nonneg_left (dσ r p).1 w]
    --> l : XX 0 nR ≤ r
    · simp only [zg r l,zM r l] at u ⊢; /-> u : ga a r ≤ 1 + 2 * Real.pi * kap * 0 * ga a r  ⊢ ga a r ≤ … + 0 * … + σ r * (kap * (0 / 2 - 0 * f r)) + 2 * Real.pi * kap * 0 * ga a r -/ linarith only [u,w]
  filter_upwards [stat tg rm.s bg bm dg one_pos U,nearGround_state U] with ψ st ⟨S,_⟩
  --> ψ : Config 5 → ℝ;  st : ∫ (x : Config 5), br g (fun r => M r * σ r) UU ψ x ≤ 2 * 1
  --> S : particles.IsState ψ;  right✝ : particles.energy ψ < UU
  have T : Test ψ := ⟨S.1,S.2.1⟩
  obtain ⟨F,N,l⟩ := slices H T tg.slow (fun r => (bg r).1) zg
  --> F : Config 5 → ℝ;  N : Nul F
  --> l : ∀ (x : Config 5), Dis x → F x ≤ g ‖x 1 - x 4‖ * (kinetic particles.mass ψ x - kap * ∑ k, DD er ψ x k ^ 2 + (particles.potential x + 1 / ‖x 1 - x 4‖ - WF (ce 0 x 1 4)) * ψ x ^ 2)
  have e : er 1-er 4=1 := by simp [er,mas]; /-> ⊢ 3670.48297 / (1836.15267 + 3670.48297) - -1836.15267 / (1836.15267 + 3670.48297) = 1 -/ norm_num
  have N1 := ibp (rg.mul rf) T (Slow.const (-kap)) er 1 4 e fun _ _ => rfl
  --> N1 : Nul fun x => -kap * dv (fun r => g r * f r) (fun r => -(M r * σ r) * f r + g r * f' r) (x 1 - x 4) (ψ x) (DD er ψ x)
  have N2 := ibp rm T (Slow.const (-kap/2)) er 1 4 e fun _ _ => rfl
  --> N2 : Nul fun x => -kap / 2 * dv (fun r => M r * σ r) (fun r => M' r * σ r + M r * σ' r) (x 1 - x 4) (ψ x) (DD er ψ x)
  have I := br_int tg.slow rm.s T UU
  --> I : Integrable (br g (fun r => M r * σ r) UU ψ) volume
  have sw := stp_slow (XX 0) (nn 0) (WW 0)
  --> sw : Slow (stp (XX 0) (nn 0) (WW 0))
  have sa := ga_slow a0
  --> sa : Slow (ga a)
  have J : Integrable fun x : Config 5 => ψ x^2+lam*(stp (XX 0) (nn 0) (WW 0) ‖x 1-x 4‖*ψ x^2)-ga a ‖x 1-x 4‖*ψ x^2 := by fun_prop
  have := ((N.add N1).add N2).le (I.add J) fun x D => by
    --> x : Config 5;  D : ∀ (i j : Fin 5), i ≠ j → 0 < ‖x i - x j‖
    --> ⊢ F x + -kap * dv (fun r => g r * f r) (fun r => -(M r * σ r) * f r + g r * f' r) (x 1 - x 4) (ψ x) (DD er ψ x) + -kap / 2 * dv (fun r => M r * σ r) (fun r => M' r * σ r + M r * σ' r) (x 1 - x 4) (ψ x) (DD er ψ x) ≤ (br g (fun r => M r * σ r) UU ψ + fun x => ψ x ^ 2 + lam * (stp (XX 0) (nn 0) (WW 0) ‖x 1 - x 4‖ * ψ x ^ 2) - ga a ‖x 1 - x 4‖ * ψ x ^ 2) x
    have p := D 1 4 (by decide)
    --> p : 0 < ‖x 1 - x 4‖
    have u := l x D
    --> u : F x ≤ g ‖x 1 - x 4‖ * (kinetic particles.mass ψ x - kap * ∑ k, DD er ψ x k ^ 2 + (particles.potential x + 1 / ‖x 1 - x 4‖ - WF (ce 0 x 1 4)) * ψ x ^ 2)
    have v := mul_le_mul_of_nonneg_right (key _ p) (sq_nonneg (ψ x))
    --> v : ga a ‖x 1 - x 4‖ * ψ x ^ 2 ≤ (1 + lam * stp (XX 0) (nn 0) (WW 0) ‖x 1 - x 4‖ + g ‖x 1 - x 4‖ * (kap * (f' ‖x 1 - x 4‖ + 2 * f ‖x 1 - x 4‖ / ‖x 1 - x 4‖ - f ‖x 1 - x 4‖ ^ 2) - 1 / ‖x 1 - x 4‖ + WF (cell (XX 0) (nn 0) ‖x 1 - x 4‖) - UU) + σ ‖x 1 - x 4‖ * (kap * (M' ‖x 1 - x 4‖ / 2 - M ‖x 1 - x 4‖ * f ‖x 1 - x 4‖)) + 2 * Real.pi * kap * M ‖x 1 - x 4‖ * ga a ‖x 1 - x 4‖) * ψ x ^ 2
    have w : 0 ≤ kap*g ‖x 1-x 4‖*∑ k, (DD er ψ x k+f ‖x 1-x 4‖*dir (x 1-x 4) k*ψ x)^2 := mul_nonneg (mul_nonneg kap0.le (bg _).1) (by positivity)
    have n := dir_sq p
    --> n : ∑ k, dir (x 1 - x 4) k ^ 2 = 1
    simp only [Pi.add_apply,br,dv,Fin.sum_univ_three,(dσ _ p).2,ce] at u w n ⊢
    --> u : F x ≤ g ‖x 1 - x 4‖ * (kinetic particles.mass ψ x - kap * (DD er ψ x 0 ^ 2 + DD er ψ x 1 ^ 2 + DD er ψ x 2 ^ 2) + (… - WF (cell (XX 0) (nn 0) ‖x 1 - x 4‖)) * ψ x ^ 2)
    --> w : 0 ≤ kap * g ‖x 1 - x 4‖ * ((DD er ψ x 0 + f ‖x 1 - x 4‖ * dir (x 1 - x 4) 0 * ψ x) ^ 2 + (DD er ψ x 1 + f ‖x 1 - x 4‖ * dir (x 1 - x 4) 1 * ψ x) ^ 2 + (DD er ψ x 2 + f ‖x 1 - x 4‖ * dir (x 1 - x 4) 2 * ψ x) ^ 2)
    --> n : dir (x 1 - x 4) 0 ^ 2 + dir (x 1 - x 4) 1 ^ 2 + dir (x 1 - x 4) 2 ^ 2 = 1  ⊢ (long)
    linear_combination u+v+w+kap*g ‖x 1-x 4‖*f ‖x 1-x 4‖^2*ψ x^2*n
  --> this : 0 ≤ ∫ (x : Config 5), (br g (fun r => M r * σ r) UU ψ + fun x => ψ x ^ 2 + lam * (stp (XX 0) (nn 0) (WW 0) ‖x 1 - x 4‖ * ψ x ^ 2) - ga a ‖x 1 - x 4‖ * ψ x ^ 2) x
  rw [integral_add' I J] at this
  --> this : 0 ≤ (∫ (a : Config 5), br g (fun r => M r * σ r) UU ψ a) + ∫ (a_1 : Config 5), ψ a_1 ^ 2 + lam * (stp (XX 0) (nn 0) (WW 0) ‖a_1 1 - a_1 4‖ * ψ a_1 ^ 2) - ga a ‖a_1 1 - a_1 4‖ * ψ a_1 ^ 2
  simp (disch := fun_prop) only [integral_add,integral_sub,integral_const_mul,S.2.2.2] at this
  --> this : 0 ≤ … + ((1 + lam * ∫ (a : Config 5), stp (XX 0) (nn 0) (WW 0) ‖a 1 - a 4‖ * ψ a ^ 2) - ∫ (a_1 : Config 5), ga a ‖a_1 1 - a_1 4‖ * ψ a_1 ^ 2)
  unfold mean wm; /-> ⊢ ∫ (x : Fin 5 → Space), (fun x => ga a ‖x 1 - x 4‖) x * ψ x ^ 2 ≤ (lam * ∫ (x : Config 5), stp (XX 0) (nn 0) (WW 0) ‖x 1 - x 4‖ * ψ x ^ 2) + 3 -/ linarith
lemma final (H : Nu.Facts) (K : Tr.Facts) : 0 ≤ quantity ∧ quantity ≤ lam*((0.0001-EE 0)/3)+3 := by
  have ⟨S,R0,R,Z,L,_⟩ := H.1
  --> S : 0 < NS;  R0 : 0 < nR;  R : nR ≤ nn 0
  --> Z : ∀ c < nn 0 + 2, 0 ≤ MM c ∧ 0 ≤ WW 0 c ∧ (c < nR ∨ MM c = 0);  L : 0 ≤ lam
  --> right✝ : 1 ≤ 2 * Real.pi * kap * min (MM 0) (MM 1)
  have G : Grid (XX 0) (nn 0) := H.2.1 0 S
  have E : ∀ᶠ a in atTop, particles.groundValue (mean fun x => ga a ‖x 1-x 4‖) ∈ Set.Icc 0 (lam*((0.0001-EE 0)/3)+3) := by
    filter_upwards [eventually_gt_atTop 0,(ga_lim (r := XX 0 1) (G.1 ▸ G.2 0 (by omega))).eventually (gt_mem_nhds one_pos)] with a p q
    --> a : ℝ;  p : 0 < a;  q : ga a (XX 0 1) < 1
    rw [groundValue_eq_liminf]
    --> ⊢ liminf (mean fun x => ga a ‖x 1 - x 4‖) (nearGround particles) ∈ Set.Icc 0 (lam * ((1e-4 - EE 0) / 3) + 3)
    refine liminf_mem (.of_forall fun ψ => integral_nonneg fun x => mul_nonneg (ga_pos _ _) (sq_nonneg _)) (((wfreq H).and_eventually (contact H (upperE K) p q)).mono fun ψ h => ?_)
    --> ψ : Config 5 → ℝ
    --> h : wm 4 ψ ≤ (1e-4 - EE 0) / 3 ∧ mean (fun x => ga a ‖x 1 - x 4‖) ψ ≤ lam * wm 4 ψ + 3
    --> ⊢ mean (fun x => ga a ‖x 1 - x 4‖) ψ ≤ lam * ((1e-4 - EE 0) / 3) + 3
    linarith [h.2,mul_le_mul_of_nonneg_left h.1 L]
  have a := E.mono fun _ h => h.1
  --> a : ∀ᶠ (x : ℝ) in atTop, 0 ≤ particles.groundValue (mean fun x_1 => ga x ‖x_1 1 - x_1 4‖)
  have b := E.mono fun _ h => h.2
  --> b : ∀ᶠ (x : ℝ) in atTop, particles.groundValue (mean fun x_1 => ga x ‖x_1 1 - x_1 4‖) ≤ lam * ((1e-4 - EE 0) / 3) + 3
  exact ⟨le_limsup_of_frequently_le a.frequently (isBoundedUnder_of_eventually_le b),limsup_le_of_le (isCoboundedUnder_le_of_eventually_le _ a) b⟩
end

-- Module Main
def Main.Facts : Prop :=
  ((((Numerics.«lam») * (((0.0001 : ℝ) - (Numerics.«EE» (0 : ℕ))) / (3 : ℝ))) + (3 : ℝ)) < (677360913 : ℝ)) ∧
  True
theorem Facts.Nu (h : _root_.Facts) : Nu.Facts := …  -- left out, as it's much like another proof
theorem Facts.Tr (h : _root_.Facts) : Tr.Facts :=
  ⟨h.2.2.2.2.2.2.2.2.1, h.2.2.2.2.2.2.2.2.2.1, trivial⟩
theorem Facts.Main (h : _root_.Facts) : Main.Facts :=
  ⟨h.2.2.2.2.2.2.2.2.2.2.1, trivial⟩
section
theorem main : Facts → Claim (0) ∧ ¬Claim (677360913) :=
  fun h => ⟨(final h.Nu h.Tr).1, not_le.2 ((final h.Nu h.Tr).2.trans_lt h.Main.1)⟩
end
```
